# The maximum energy of BeHeH⁺ along a dilation: bounds proved in Lean

## Problem

I want rigorous lower and upper bounds on the maximum of E(t) over 0.83 ≤ t ≤ 1.2, in hartree, where E(t) is the ground-state energy of BeHeH⁺ (6 electrons). The nuclei are at t times the positions that the Lean file below lists in bohr. The Hamiltonian is the nonrelativistic Coulomb one, with point nuclei clamped at each geometry, and the energy includes their repulsion.

## Result

The exact value is between -17.9612501 and -17.7786199. The bounds differ by 1% of the size of the lower one.

## The claim in Lean 4

```lean
import Mathlib

open MeasureTheory

abbrev Space := EuclideanSpace ℝ (Fin 3)

/-- `N` quantum particles: their masses, their potential energy, and a condition on their wave function. -/
structure Particles (N : ℕ) where
  mass : Fin N → ℝ
  potential : (Fin N → Space) → ℝ
  Allowed : ((Fin N → Space) → ℝ) → Prop

def Particles.IsState {N : ℕ} (S : Particles N) (ψ : (Fin N → Space) → ℝ) : Prop :=
  ContDiff ℝ (⊤ : ℕ∞) ψ ∧ HasCompactSupport ψ ∧ S.Allowed ψ ∧ ∫ x, ψ x ^ 2 = 1

noncomputable def kinetic {N : ℕ} (mass : Fin N → ℝ) (ψ : (Fin N → Space) → ℝ)
    (x : Fin N → Space) : ℝ :=
  ∑ i, ∑ k, fderiv ℝ ψ x (Pi.single i (EuclideanSpace.single k 1)) ^ 2 / (2 * mass i)

noncomputable def Particles.energy {N : ℕ} (S : Particles N) (ψ : (Fin N → Space) → ℝ) : ℝ :=
  ∫ x, (kinetic S.mass ψ x + S.potential x * ψ x ^ 2)

noncomputable def Particles.groundEnergy {N : ℕ} (S : Particles N) : ℝ :=
  sInf (S.energy '' {ψ | S.IsState ψ})

/-- The Pauli principle for electrons, of which the first `up` have spin up and the rest spin down. -/
def Pauli {N : ℕ} (up : ℕ) (ψ : (Fin N → Space) → ℝ) : Prop :=
  ∀ i j : Fin N, i ≠ j → (i.val < up ↔ j.val < up) → ∀ x, ψ (x ∘ Equiv.swap i j) = -ψ x

/-- The Coulomb energy of electrons at `x`, among nuclei given as (charge, position). -/
noncomputable def coulomb {N : ℕ} (nuclei : List (ℝ × Space)) (x : Fin N → Space) : ℝ :=
  ∑ i, ((∑ j ∈ Finset.Iio i, 1 / ‖x i - x j‖) - (nuclei.map fun n => n.1 / ‖x i - n.2‖).sum)

/-- The Coulomb repulsion of the nuclei, with each pair counted once. -/
noncomputable def nuclearRepulsion : List (ℝ × Space) → ℝ
  | [] => 0
  | n :: rest => (rest.map fun m => n.1 * m.1 / ‖n.2 - m.2‖).sum + nuclearRepulsion rest

/-- `N` electrons, `up` of them with spin up, among fixed nuclei. -/
noncomputable def molecule (N up : ℕ) (nuclei : List (ℝ × Space)) : Particles N where
  mass _ := 1
  potential x := coulomb nuclei x + nuclearRepulsion nuclei
  Allowed := Pauli up

/-- The same particles, with a further condition on their wave function. -/
def Particles.restrict {N : ℕ} (S : Particles N) (P : ((Fin N → Space) → ℝ) → Prop) : Particles N :=
  { S with Allowed := fun ψ => S.Allowed ψ ∧ P ψ }

/-- The same particles, with `V` added to their potential energy. -/
def Particles.perturb {N : ℕ} (S : Particles N) (V : (Fin N → Space) → ℝ) : Particles N :=
  { S with potential := fun x => S.potential x + V x }

/-- The energy levels, by the min-max principle. They are counted from 0, with multiplicity. -/
noncomputable def Particles.level {N : ℕ} (S : Particles N) (k : ℕ) : ℝ :=
  sInf {E | ∃ ψ : Fin (k + 1) → (Fin N → Space) → ℝ, ∀ c : Fin (k + 1) → ℝ, ∑ a, c a ^ 2 = 1 →
    S.IsState (∑ a, c a • ψ a) ∧ S.energy (∑ a, c a • ψ a) ≤ E}

noncomputable def mean {N : ℕ} (f ψ : (Fin N → Space) → ℝ) : ℝ :=
  ∫ x, f x * ψ x ^ 2

/-- The value of `A` in the ground state, or its least value if there are several: the lower limit of
`A ψ` as the energy of `ψ` tends to the lowest. -/
noncomputable def Particles.groundValue {N : ℕ} (S : Particles N) (A : ((Fin N → Space) → ℝ) → ℝ) : ℝ :=
  sSup {a | ∃ ε > 0, ∀ ψ, S.IsState ψ → S.energy ψ ≤ S.groundEnergy + ε → a ≤ A ψ}

/-- The nuclei, with their positions multiplied by `t`. -/
noncomputable def dilated (t : ℝ) (nuclei : List (ℝ × Space)) : List (ℝ × Space) :=
  nuclei.map fun n => (n.1, t • n.2)

noncomputable def nuclei : List (ℝ × Space) :=
  [(4, !₂[-0.492, 0.048, 0]), (1, !₂[-2.955, -0.105, 0]), (2, !₂[2.462, -0.044, 0])]

noncomputable def curve (t : ℝ) : ℝ :=
  (molecule 6 3 (dilated t nuclei)).groundEnergy

noncomputable def quantity : ℝ :=
  sSup (curve '' Set.Icc 0.83 1.2)

def Claim (bound : ℝ) : Prop :=
  bound ≤ quantity
```

## Numerical facts

These assertions were checked in ball arithmetic. The proof assumes them, as the proposition `Facts` about exact real numbers, with their definitions in the namespace `Numerics`. A body of `...` stands for an array in the certificate.

```python
# Left out here: 105 repetitive lines, which define qm_avg_inv, qm_avg_inv_sq, qm_avg_sq_div, qm_avg_inv_inv, qm_eliminate, qm_gauss_derivative, qm_gauss_coefficient, qm_boys_down, qm_hermite_coulomb, qm_expansion, qm_product, qm_overlap and more.

@table(3, 3)
def nX(a: Nat, k: Nat) -> Real:
    return (-0.492 if a == 0 else -2.955 if a == 1 else 2.462) if k == 0 else (0.048 if a == 0 else -0.105 if a == 1 else -0.044) if k == 1 else real(0)
tiny = 1 / real(2) ** 70
def inv1(c: Real, r: Real) -> Real:
    s = sqrt(r)
    return erf(s / sqrt(c)) / s if tiny < r else qm_avg_inv(c, r)
def dis1(c: Real, r: Real) -> Real:
    s = sqrt(r)
    w = sqrt(c)
    return (r + c / 2) * (erf(s / w) / s if tiny < r else qm_avg_inv(c, r)) + w / rpi * exp(-(r / c))

def nB() -> Nat: ...
def nF() -> Nat: ...
def nM() -> Nat: ...
def bE(i: Nat) -> Real: ...
def bX(i: Nat, k: Nat) -> Real: ...
def bRep(i: Nat) -> Nat: ...
def bOdd(r: Nat) -> Nat: ...
def bRow(r: Nat, i: Nat) -> Real: ...
def bLa(i: Nat, j: Nat) -> Real: ...
def bA(a: Nat, i: Nat, j: Nat) -> Real: ...
def bH(a: Nat, i: Nat, j: Nat) -> Real: ...
def hT(i: Nat, j: Nat) -> Real: ...
def dl() -> Real: ...
def brow(r: Nat, i: Nat) -> Real:
    return -bRow(r, bRep(i)) if bOdd(r) == 1 and bX(i, 2) < 0 else bRow(r, bRep(i))
@table(nF(), nB())
def bC(p: Nat, i: Nat) -> Real:
    return 0 if p < nM() and nM() <= i else brow(p, i)
def bP(i: Nat, j: Nat, k: Nat) -> Real:
    return (bE(i) * bX(i, k) + bE(j) * bX(j, k)) / (bE(i) + bE(j))
def bc(i: Nat, j: Nat) -> Real:
    return 1 / (bE(i) + bE(j))
@table(nB(), nB())
def bS(i: Nat, j: Nat) -> Real:
    return exp(-(bE(i) * bE(j) / (bE(i) + bE(j))) * sum((bX(i, k) - bX(j, k)) ** 2 for k in range(3))) * sqrt(pi * bc(i, j)) ** 3
def bD(i: Nat, j: Nat, k: Nat) -> Real:
    return bE(j) * (bX(j, k) - bX(i, k)) / (bE(i) + bE(j))
def bN(a: Nat, i: Nat, j: Nat, k: Nat) -> Real:
    return bP(i, j, k) - 0.83 * nX(a, k)
def bDD(i: Nat, j: Nat) -> Real:
    return sum(bD(i, j, k) ** 2 for k in range(3))
def bNN(a: Nat, i: Nat, j: Nat) -> Real:
    return sum(bN(a, i, j, k) ** 2 for k in range(3))
@table(3, nB(), nB())
def bV(a: Nat, i: Nat, j: Nat) -> Real:
    return inv1(bc(i, j), bNN(a, i, j))
@table(3, nB(), nB())
def bQ(a: Nat, i: Nat, j: Nat) -> Real:
    return bS(i, j) * (3 * (bE(i) * bE(j) * bc(i, j)) + 1 / 2 - 2 * bE(i) ** 2 * bDD(i, j) - 7 * bV(a, i, j))
def bQQ0(a: Nat, i: Nat, j: Nat) -> Real:
    c = bc(i, j)
    r = bNN(a, i, j)
    m = bE(i) * bE(j) * c
    d = bE(i) ** 2 * bDD(i, j)
    z = bE(i) ** 2 + bE(j) ** 2
    e = exp(-(r / c))
    f = boys(1, r / c)
    w = sum((bE(i) ** 2 * bD(i, j, k) + bE(j) ** 2 * bD(j, i, k)) * bN(a, i, j, k) for k in range(3))
    return bS(i, j) * (15 * m * m - 20 * m * d + 4 * d * d + 3 * m - 2 * d + 1 / 4 + 49 * qm_avg_inv_sq(c, r) - 7 * ((1 + 6 * m - 4 * d) * bV(a, i, j) + 2 / sqrt(pi * c) * (4 * w * f + z * c * e)))
@table(3, nB(), nB())
def bQQ1(a: Nat, i: Nat, j: Nat) -> Real:
    return bQQ0(a, i, j) if j <= i else 0
@table(3, nB(), nB())
def bQQ(a: Nat, i: Nat, j: Nat) -> Real:
    return bQQ1(a, i, j) if j <= i else bQQ1(a, j, i)
@table(3, nF() + 91, nB())
def bv(a: Nat, p: Nat, i: Nat) -> Real:
    return brow(nF() + p, i) if p < nF() else brow(3 * nF() + 91 * a + p, i)
@table(3, nF() + 91, nB())
def bk(a: Nat, p: Nat, i: Nat) -> Real:
    return ((7 * sum(bLa(p, q) * bC(q, i) for q in range(nF())) - brow(2 * nF() + p, i) - 2 * brow(3 * nF() + p, i)) / 4 if a == 0 else brow((a + 1) * nF() + p, i)) if p < nF() else sum(bA(a, p - nF(), q) * bC(q, i) for q in range(nF()))
@table(3, nF() + 91, nB())
def bvQ(a: Nat, p: Nat, j: Nat) -> Real:
    return sum(bv(a, p, i) * bQ(a, j, i) for i in range(nB()))
@table(3, nF() + 91, nB())
def bvQQ(a: Nat, p: Nat, j: Nat) -> Real:
    return sum(bv(a, p, i) * bQQ(a, j, i) for i in range(nB())) + dl() * bvQ(a, p, j)
@table(3, nF() + 91, nB())
def bkS(a: Nat, p: Nat, j: Nat) -> Real:
    return sum(bk(a, p, i) * bS(j, i) for i in range(nB())) + (-2) * bvQ(a, p, j)
def bG(a: Nat, p: Nat, q: Nat) -> Real:
    return sum(bv(a, q, j) * bvQQ(a, p, j) for j in range(nB())) + sum(bk(a, q, j) * bkS(a, p, j) for j in range(nB()))
assert 0 < dl() and nM() <= nF() and nM() <= nB() and 3 <= nM()
assert all(0 < bE(i) for i in range(nB()))
assert all(psd(91, lambda p, q: -sum(bv(a, nF() + q, j) * bvQ(a, nF() + p, j) for j in range(nB())) - (0.001 if p == q else 0)) for a in range(3))
assert all(psd(nF() + 91, lambda p, q: dl() * (2 * (bA(a, p - nF(), q) if nF() <= p and q < nF() else 0) - (bH(a, p, q) if p < nF() and q < nF() else 0)) - bG(a, p, q)) for a in range(3))
assert psd(nF(), lambda p, q: 14 * bLa(p, q) + 4 * bH(0, p, q) + bH(1, p, q) + 2 * bH(2, p, q) - 7 * (hT(p, q) if p < nM() and q < nM() else 0))

def nPa() -> Nat: ...
def nQa() -> Nat: ...
def ixa(p: Nat, q: Nat) -> Nat: ...
def dSa(i: Nat, j: Nat) -> Real: ...
def dTa(i: Nat, j: Nat) -> Real: ...
def dQa(i: Nat, j: Nat) -> Real: ...
def dCa(i: Nat, j: Nat) -> Real: ...
def dOa(i: Nat, j: Nat) -> Real: ...
def dUa(i: Nat, j: Nat) -> Real: ...
def dNa() -> Real: ...
def dXa() -> Real: ...
def nMa() -> Nat: ...
def gSa(p: Nat, q: Nat, r: Nat, s: Nat) -> Real:
    return dSa(ixa(p, q), ixa(r, s)) if ixa(p, q) < nPa() and ixa(r, s) < nPa() else 0
def gTa(p: Nat, q: Nat, r: Nat, s: Nat) -> Real:
    return dTa(ixa(p, q), ixa(r, s)) if ixa(p, q) < nPa() and ixa(r, s) < nPa() else 0
def gQa(p: Nat, q: Nat, r: Nat, s: Nat) -> Real:
    return dQa(ixa(p, q), ixa(r, s)) if ixa(p, q) < nQa() and ixa(r, s) < nQa() else 0
def gLa(p: Nat, q: Nat) -> Real:
    return dSa(ixa(p, q), nPa()) + dSa(nPa(), ixa(p, q)) if ixa(p, q) < nPa() else 0
def gZa(p: Nat, q: Nat) -> Real:
    return dOa(p, q) - dUa(p, q) - (dNa() if p == q else 0) if p < 3 and q < 3 else 0
gXa = 2 * sum(dUa(i, i) for i in range(3)) + 5 * dNa() + dXa()
def gYa(p: Nat, q: Nat, r: Nat, s: Nat) -> Real:
    return gSa(r, p, q, s) - gTa(r, p, q, s) - 2 * gTa(s, p, q, r) + gQa(p, q, r, s) - ((dCa(p, r) if q < nMa() else 0) if q == s else 0) - (gZa(p, r) if q == s else 0)
def gAa(p: Nat, q: Nat) -> Real:
    return sum(gSa(j, p, j, q) + 3 * gTa(j, p, j, q) - 2 * gQa(j, p, j, q) - 2 * gQa(p, j, q, j) + gQa(j, p, q, j) + gQa(p, j, j, q) for j in range(nMa())) + gLa(p, q) + 5 * dCa(p, q) + 5 * gZa(p, q) - (gXa if p == q else 0)
g0a = dSa(nPa(), nPa()) + 6 * gXa + sum(4 * gQa(p, q, p, q) - 2 * gQa(p, q, q, p) for p in range(nMa()) for q in range(nMa()))
assert 0 <= dNa() and 0 <= dXa()
assert psd(nPa() + 1, lambda i, j: dSa(i, j))
assert psd(nPa(), lambda i, j: dTa(i, j))
assert psd(nQa(), lambda i, j: dQa(i, j))
assert psd(nMa(), lambda i, j: dCa(i, j))
assert psd(3, lambda i, j: dOa(i, j))
assert psd(3, lambda i, j: dUa(i, j))
assert 3 <= nMa() and nMa() <= nM()

def nQ() -> Nat: ...
def ix(p: Nat, q: Nat) -> Nat: ...
def dS(i: Nat, j: Nat) -> Real: ...
def dT(i: Nat, j: Nat) -> Real: ...
def dQ(i: Nat, j: Nat) -> Real: ...
def dC(i: Nat, j: Nat) -> Real: ...
def dO(i: Nat, j: Nat) -> Real: ...
def dU(i: Nat, j: Nat) -> Real: ...
def dN() -> Real: ...
def dX() -> Real: ...
def dLow() -> Nat: ...
def gS(p: Nat, q: Nat, r: Nat, s: Nat) -> Real:
    return dS(ix(p, q), ix(r, s)) if ix(p, q) < nQ() and ix(r, s) < nQ() else 0
def gT(p: Nat, q: Nat, r: Nat, s: Nat) -> Real:
    return dT(ix(p, q), ix(r, s)) if ix(p, q) < nQ() and ix(r, s) < nQ() else 0
def gQ(p: Nat, q: Nat, r: Nat, s: Nat) -> Real:
    return dQ(ix(p, q), ix(r, s)) if ix(p, q) < nQ() and ix(r, s) < nQ() else 0
def gL(p: Nat, q: Nat) -> Real:
    return dS(ix(p, q), nQ()) + dS(nQ(), ix(p, q)) if ix(p, q) < nQ() else 0
def gZ(p: Nat, q: Nat) -> Real:
    return dO(p, q) - dU(p, q) - (dN() if p == q else 0) if p < 3 and q < 3 else 0
gX = 2 * sum(dU(i, i) for i in range(3)) + 5 * dN() + dX()
def gY(p: Nat, q: Nat, r: Nat, s: Nat) -> Real:
    return gS(r, p, q, s) - gT(r, p, q, s) - 2 * gT(s, p, q, r) + gQ(p, q, r, s) - ((dC(p, r) if q < 3 else 0) if q == s else 0) - (gZ(p, r) if q == s else 0)
def gA(p: Nat, q: Nat) -> Real:
    return sum(gS(j, p, j, q) + 3 * gT(j, p, j, q) - 2 * gQ(j, p, j, q) - 2 * gQ(p, j, q, j) + gQ(j, p, q, j) + gQ(p, j, j, q) for j in range(nM())) + gL(p, q) + 5 * dC(p, q) + 5 * gZ(p, q) - (gX if p == q else 0)
g0 = dS(nQ(), nQ()) + 6 * gX + sum(4 * gQ(p, q, p, q) - 2 * gQ(p, q, q, p) for p in range(nM()) for q in range(nM()))
@table(nM(), nB())
def bCS(p: Nat, j: Nat) -> Real:
    return sum(bC(p, i) * bS(j, i) for i in range(nB()))
assert 0 <= dN() and 0 <= dX()
assert psd(nQ() + 1, lambda i, j: dS(i, j))
assert psd(nQ(), lambda i, j: dT(i, j))
assert psd(nQ(), lambda i, j: dQ(i, j))
assert psd(nM(), lambda i, j: dC(i, j))
assert psd(3, lambda i, j: dO(i, j))
assert psd(3, lambda i, j: dU(i, j))
assert psd(nM(), lambda i, j: hT(i, j) - (gAa(i, j) if i < nMa() and j < nMa() else 0) - gA(i, j))
assert psd(nM(), lambda p, q: (real(1) if p == q else real(0)) - sum(bC(p, j) * bCS(q, j) for j in range(nB())))
assert -(dLow() / 100000) <= show(6 * (-1 / 2 - dl()) - g0 - g0a + sum(nZ(a) * nZ(b) / sqrt(sum((0.83 * nX(a, k) - 0.83 * nX(b, k)) ** 2 for k in range(3))) for a in range(3) for b in range(a)))

def nP() -> Nat: ...
def nT() -> Nat: ...
def tI(a: Nat, c: Nat) -> Nat: ...
def t1(u: Nat) -> Nat: ...
def t2(u: Nat) -> Nat: ...
def k1(k: Nat) -> Nat: ...
def k2(k: Nat) -> Nat: ...
def pX(l: Nat, k: Nat) -> Real: ...
assert all(tI(a, c) < nT() and t1(tI(a, c)) == min(a, c) and t2(tI(a, c)) == max(a, c) for a in range(nM()) for c in range(nM()))
assert all(k1(k) < nM() and k2(k) < nM() and ix(k1(k), k2(k)) == k for k in range(nP()))
assert all((ix(p, q) < nP() and (p < 3 or q < 3 or (p < nMa() and q < nMa())) and k1(ix(p, q)) == p and k2(ix(p, q)) == q) or (nP() <= ix(p, q) and 3 <= p and 3 <= q and (nMa() <= p or nMa() <= q)) for p in range(nM()) for q in range(nM()))
assert all(ix(p, q) == 3 * p + q for p in range(3) for q in range(3))
assert all(p < 3 or q < 3 or nQ() <= ix(p, q) for p in range(nM()) for q in range(nM()))
@table(nT(), 3)
def tP(u: Nat, k: Nat) -> Real:
    return bP(t1(u), t2(u), k)
@table(nT())
def tc(u: Nat) -> Real:
    return bc(t1(u), t2(u))
def r0(u: Nat, v: Nat) -> Real:
    return bS(t1(u), t2(u)) * bS(t1(v), t2(v)) * dis1(tc(u) + tc(v), sum((tP(u, k) - tP(v, k)) ** 2 for k in range(3)))
@table(nT() // 2 + 1, nT() + 1)
def r1(u: Nat, v: Nat) -> Real:
    return r0(u, v) if v <= u else r0(nT() - 1 - u, nT() - v)
def r2(u: Nat, v: Nat) -> Real:
    return r1(u, v) if 2 * u < nT() else r1(nT() - 1 - u, nT() - v)
def r3(u: Nat, v: Nat) -> Real:
    return r2(u, v) if v <= u else r2(v, u)
@table(nT(), nM(), nMa())
def rH(u: Nat, c: Nat, i: Nat) -> Real:
    return sum(bC(i, a) * r3(tI(a, c), u) for a in range(nM()))
@table(nMa(), nMa(), nM(), nM())
def rJ0(i: Nat, j: Nat, b: Nat, d: Nat) -> Real:
    return sum(bC(j, c) * rH(tI(b, d), c, i) for c in range(nM()))
@table(3, 3, nM(), nM())
def rK0(i: Nat, j: Nat, b: Nat, c: Nat) -> Real:
    return sum(bC(j, d) * rH(tI(b, d), c, i) for d in range(nM()))
@table(nMa(), nMa(), nM(), nM())
def rJ1(i: Nat, j: Nat, q: Nat, b: Nat) -> Real:
    return sum(bC(q, d) * rJ0(i, j, b, d) for d in range(nM()))
@table(nMa(), nMa(), nM(), nM())
def rJ2(i: Nat, j: Nat, q: Nat, p: Nat) -> Real:
    return sum(bC(p, b) * rJ1(i, j, q, b) for b in range(nM()))
@table(3, 3, nM(), nM())
def rK1(i: Nat, j: Nat, q: Nat, b: Nat) -> Real:
    return sum(bC(q, d) * rK0(i, j, b, d) for d in range(nM()))
@table(3, 3, nM(), nM())
def rK2(i: Nat, j: Nat, q: Nat, p: Nat) -> Real:
    return sum(bC(p, b) * rK1(i, j, q, b) for b in range(nM()))
def rS(p: Nat, q: Nat, r: Nat, s: Nat) -> Real:
    return rJ2(p, r, s, q) if p < nMa() and r < nMa() else rJ2(q, s, r, p) if q < nMa() and s < nMa() else rK2(p, s, r, q) if p < nMa() else rK2(q, r, s, p)
def aY(p: Nat, q: Nat, r: Nat, s: Nat) -> Real:
    return gY(p, q, r, s) + (gYa(p, q, r, s) if p < nMa() and q < nMa() and r < nMa() and s < nMa() else 0)
def pY(p: Nat, q: Nat, r: Nat, s: Nat) -> Real:
    return aY(p, q, r, s) + aY(q, p, s, r)
@table(3, 3, nM(), nM())
def f0(i: Nat, j: Nat, p: Nat, q: Nat) -> Real:
    return (pY(p, q, i, j) + pY(i, j, p, q)) / 2 if 3 <= p and 3 <= q and (nMa() <= p or nMa() <= q) else 0
@table(3, 3, nM(), nM())
def f1(i: Nat, j: Nat, d: Nat, p: Nat) -> Real:
    return sum(bC(q, d) * f0(i, j, p, q) for q in range(nM()))
@table(3, 3, nM(), nM())
def f2(i: Nat, j: Nat, c: Nat, d: Nat) -> Real:
    return sum(bC(p, c) * f1(i, j, d, p) for p in range(nM()))
@table(nM(), nM(), 3, 3)
def f3(a: Nat, b: Nat, i: Nat, j: Nat) -> Real:
    return sum(f2(i, j, c, d) * r3(tI(c, a), tI(d, b)) for c in range(nM()) for d in range(nM())) if b <= a else 0
def f4(i: Nat, j: Nat, a: Nat, b: Nat) -> Real:
    return f3(a, b, i, j) if b <= a else f3(b, a, j, i)
@table(3, 3, nM(), nM())
def f5(i: Nat, j: Nat, q: Nat, a: Nat) -> Real:
    return sum(bC(q, b) * f4(i, j, a, b) for b in range(nM()))
def f6(l: Nat, k: Nat) -> Real:
    return sum(bC(k1(k), a) * f5(k1(l), k2(l), k2(k), a) for a in range(nM()))
def f7(l: Nat, k: Nat) -> Real:
    return sum(f2(k1(k), k2(k), a, b) * f4(k1(l), k2(l), a, b) for a in range(nM()) for b in range(nM()))
@table(nP() + 9, nP() + 9)
def pG(k: Nat, l: Nat) -> Real:
    return (rS(k1(k), k2(k), k1(l), k2(l)) if l < nP() else f6(l - nP(), k)) if k < nP() else (f6(k - nP(), l) if l < nP() else f7(k - nP(), l - nP()))
@table(nP(), nP() + 9)
def pE(l: Nat, k: Nat) -> Real:
    return pX(l, k) if k < nP() else real(1) if k == nP() + l else real(0)
@table(nP(), nP() + 9)
def pEG(l: Nat, j: Nat) -> Real:
    return sum(pE(l, i) * pG(j, i) for i in range(nP() + 9))
assert psd(nP(), lambda k, l: 2 * pX(k, l) - sum(pE(l, j) * pEG(k, j) for j in range(nP() + 9)) - pY(k1(k), k2(k), k1(l), k2(l)))

def uA(n: Nat, i: Nat, j: Nat) -> Real: ...
def uS(n: Nat, i: Nat, k: Nat) -> Real: ...
def uC(n: Nat) -> Real: ...
def uO(g: Nat) -> Nat: ...
def uK(g: Nat) -> Nat: ...
def uG() -> Nat: ...
def uT(g: Nat) -> Real: ...
def uL(g: Nat) -> Real: ...
@table(36, 6)
def uP(p: Nat, i: Nat) -> Nat:
    return qm_perm(6, 3, p, i)
def uSame(t: Real) -> Real:
    return sum(nZ(a) * nZ(b) / sqrt(sum((t * nX(a, k) - t * nX(b, k)) ** 2 for k in range(3))) for a in range(3) for b in range(a))
def uD(a: Nat, k: Nat) -> Real: ...
def uU() -> Nat: ...
def uRow(t: Real, o: Nat, a: Nat) -> Real:
    n = (a + 1) * 36
    @table(n, 6, 6)
    def B(w: Nat, i: Nat, j: Nat) -> Real:
        return uA(o + w // 36, uP(w % 36, i), uP(w % 36, j))
    @table(n, 6, 3)
    def u(w: Nat, i: Nat, j: Nat) -> Real:
        return uS(o + w // 36, uP(w % 36, i), j)
    @table(n, 6, 6)
    def A0(w: Nat, i: Nat, j: Nat) -> Real:
        return uA(o + a, i, j) + B(w, i, j)
    @table(n, 6, 6)
    def A1(w: Nat, i: Nat, j: Nat) -> Real:
        return qm_eliminate(0, i, j, A0(w, i, j), A0(w, i, 0), A0(w, 0, j), A0(w, 0, 0))
    @table(n, 6, 6)
    def A2(w: Nat, i: Nat, j: Nat) -> Real:
        return qm_eliminate(1, i, j, A1(w, i, j), A1(w, i, 1), A1(w, 1, j), A1(w, 1, 1))
    @table(n, 6, 6)
    def A3(w: Nat, i: Nat, j: Nat) -> Real:
        return qm_eliminate(2, i, j, A2(w, i, j), A2(w, i, 2), A2(w, 2, j), A2(w, 2, 2))
    @table(n, 6, 6)
    def A4(w: Nat, i: Nat, j: Nat) -> Real:
        return qm_eliminate(3, i, j, A3(w, i, j), A3(w, i, 3), A3(w, 3, j), A3(w, 3, 3))
    @table(n, 6, 6)
    def A5(w: Nat, i: Nat, j: Nat) -> Real:
        return qm_eliminate(4, i, j, A4(w, i, j), A4(w, i, 4), A4(w, 4, j), A4(w, 4, 4))
    @table(n, 6, 6)
    def A6(w: Nat, i: Nat, j: Nat) -> Real:
        return qm_eliminate(5, i, j, A5(w, i, j), A5(w, i, 5), A5(w, 5, j), A5(w, 5, 5))
    @table(n, 6, 3)
    def r(w: Nat, i: Nat, j: Nat) -> Real:
        return sum(uA(o + a, i, l) * uS(o + a, l, j) + B(w, i, l) * u(w, l, j) for l in range(6))
    @table(n, 6, 3)
    def m(w: Nat, i: Nat, j: Nat) -> Real:
        return sum(A6(w, i, l) * r(w, l, j) for l in range(6))
    @table(n, 6, 3)
    def y(w: Nat, i: Nat, j: Nat) -> Real:
        return sum(uA(o + a, i, l) * (m(w, l, j) - uS(o + a, l, j)) for l in range(6))
    @table(n)
    def S(w: Nat) -> Real:
        return (real(1) if w // 36 == a else real(2)) * uC(o + a) * uC(o + w // 36) * qm_perm_sign(6, 3, w % 36) * (exp(sum((uS(o + a, i, k) - u(w, i, k)) * y(w, i, k) for i in range(6) for k in range(3))) * sqrt(pi ** 6 / (A0(w, 0, 0) * A1(w, 1, 1) * A2(w, 2, 2) * A3(w, 3, 3) * A4(w, 4, 4) * A5(w, 5, 5))) ** 3)
    z = uSame(t)
    return abs(sum(S(w) for w in range(n)) - uD(o + a, 0)) + abs(sum(S(w) * sum(3 * sum(uA(o + a, i, j) * sum(A6(w, j, l) * B(w, i, l) for l in range(6)) for j in range(6)) - 2 * sum(y(w, i, k) ** 2 for k in range(3)) for i in range(6)) for w in range(n)) - uD(o + a, 1)) + abs(sum(S(w) * (sum(sum(inv1(A6(w, i, i) - A6(w, i, j) - A6(w, j, i) + A6(w, j, j), sum((m(w, i, k) - m(w, j, k)) ** 2 for k in range(3))) for j in range(i)) - sum(nZ(j) * inv1(A6(w, i, i), sum((m(w, i, k) - t * nX(j, k)) ** 2 for k in range(3))) for j in range(3)) for i in range(6)) + z) for w in range(n)) - uD(o + a, 2))
def uQ(g: Nat, l: Real) -> Real:
    return sum(uD(uO(g) + a, 1) + 0.00000001 + l * (uD(uO(g) + a, 2) + 0.00000001) + uU() / 100000 * l ** 2 * (uD(uO(g) + a, 0) + 0.00000001) for a in range(uK(g)))
assert uL(0) < 0.83 and 1.2 < uL(uG())
assert all(0 < uT(g) and uQ(g, uL(g) / uT(g)) < 0 and uQ(g, uL(g + 1) / uT(g)) < 0 for g in range(uG()))
assert all(uA(uO(g) + a, i, j) == uA(uO(g) + a, j, i) for g in range(uG()) for a in range(uK(g)) for i in range(6) for j in range(6))
assert all(psd(6, lambda i, j: uA(uO(g) + a, i, j) - (0.00001 if i == j else 0)) for g in range(uG()) for a in range(uK(g)))
assert all(uK(g) <= 1000 for g in range(uG()))
assert all((uRow(uT(g), uO(g), a) if a < uK(g) else 0) <= 0.00000001 for a in range(1000) for g in range(uG()))
assert all(0 <= sum(uD(uO(g) + a, 0) + 0.00000001 for a in range(uK(g))) for g in range(uG()))

assert dLow() / 100000 < 17.9612501
assert 17.7786199 < uU() / 100000
```

The certificate's arrays, by value or by size: nB = 1077; nF = 399; nM = 190; bE: 1077; bX: 1077 × 3; bRep: 1077; bOdd: 1869; bRow: 1869 × 686; bLa: 399 × 399; bA: 3 × 91 × 399; bH: 3 × 399 × 399; hT: 190 × 190; dl = 0.26; dS: 1132 × 1132; dT: 1131 × 1131; dQ: 1131 × 1131; dSa: 82 × 82; dTa: 81 × 81; dCa: 9 × 9; dUa: 3 × 3; dOa = [[1e-13, 0.0, 0.0], [0.0, 1e-13, 0.0], [0.0, 0.0, 1e-13]]; dQa = [[1e-13]]; nQa = 1; dNa = 0.0; dXa = 0.0; nPa = 81; nMa = 9; ixa: 9 × 9; nP = 1167; nQ = 1131; ix: 190 × 190; dC: 190 × 190; dO: 3 × 3; dU: 3 × 3; dN = 0.22010905111166273; dX = 0.0003318688809940257; dLow = 1796125; nT = 18145; tI: 190 × 190; t1: 18145; t2: 18145; k1: 1167; k2: 1167; pX: 1167 × 1167; uA: 1065 × 6 × 6; uS: 1065 × 6 × 3; uC: 1065; uD: 1065 × 3; uO = [0, 165, 295, 405, 505, 600, 700, 810, 930, 1065]; uK = [165, 130, 110, 100, 95, 100, 110, 120, 135]; uG = 9; uT = [0.838, 0.872, 0.912, 0.958, 1.006, 1.055, 1.102, 1.146, 1.185]; uL: 10; uU = 1777862.

The calls to `show` printed:

```text
[-17.96124146969391085399358 +/- 2.39e-24]
```

## Proof

Comments that start with `-->` or `/->` are Lean's own output: what is new in the first goal and its hypotheses before the next tactic, apart from very long entries. In them, … is a subterm that hasn't changed since that goal or hypothesis was last shown.

```lean
-- Left out here: 1468 repetitive declarations (Config, unit, unitOf, …, nsq).
section
noncomputable section
namespace W
open QM QM.ECG Numerics Finset Real
lemma ptd (f g) : ‖pt f-pt g‖^2 = ∑ k ∈ range 3, (f k-g k)^2 := by
  simp [nsq,pt,sum_range_succ]
lemma dil (t : ℝ) : dilated t nuclei = nucleiOf 3 nZ fun a k => t*nX a k := by
  simp [dilated,nuclei,nucleiOf,List.range_succ,nZ,nX,← WithLp.toLp_smul]
lemma ptv (f : ℕ → ℝ) : pt f = !₂[f 0,f 1,f 2] := by ext k; fin_cases k <;> rfl
lemma inv1_eq {c : ℝ} (hc : 0<c) (r) : inv1 c r = qm_avg_inv c r := by
  unfold inv1; dsimp only; split_ifs with h
  swap; /-> h : ¬tiny < r  ⊢ qm_avg_inv c r = qm_avg_inv c r -/ rfl
  --> h : tiny < r  ⊢ erf (√r / √c) / √r = qm_avg_inv c r
  have hr : 0<r := lt_trans (by unfold tiny; positivity) h
  rw [div_eq_inv_mul √r, ← softCoulomb_eq_erf _ (by positivity),softCoulomb_eq_boys,inv_pow,sq_sqrt hc.le,sq_sqrt hr.le,qm_avg_inv,sqrt_mul pi_pos.le,div_eq_inv_mul r]
  --> ⊢ 2 * (√c)⁻¹ / √π * boys 0 (c⁻¹ * r) = 2 / (√π * √c) * boys 0 (c⁻¹ * r)
  ring
lemma dis1_eq {c : ℝ} (hc : 0<c) (r) : dis1 c r = qm_avg_sq_div c c c r r r := by
  show (r+c/2)*inv1 c r+√c/√π*exp (-(r/c)) = _
  --> ⊢ (r + c / 2) * inv1 c r + √c / √π * rexp (-(r / c)) = qm_avg_sq_div c c c r r r
  have a := boys_succ 0 (r/c)
  --> a : (2 * ↑0 + 1) * boys 0 (r / c) = 2 * (r / c) * boys (0 + 1) (r / c) + rexp (-(r / c))
  have b := boys_succ 1 (r/c)
  --> b : (2 * ↑1 + 1) * boys 1 (r / c) = 2 * (r / c) * boys (1 + 1) (r / c) + rexp (-(r / c))
  have e : √c/√π = c/√(π*c) := by rw [sqrt_mul pi_pos.le]; field_simp; /-> ⊢ √c ^ 2 = c -/ exact sq_sqrt hc.le
  rw [inv1_eq hc,qm_avg_inv,qm_avg_sq_div,e,div_self hc.ne']
  --> ⊢ (r + c / 2) * (2 / √(π * c) * boys 0 (r / c)) + c / √(π * c) * rexp (-(r / c)) = 2 / √(π * c) * ((r + 3 / 2 * c) * boys 0 (r / c) - 1 * (2 * r + 3 / 2 * c) * boys 1 (r / c) + 1 ^ 2 * r * boys 2 (r / c))
  obtain ⟨x,rfl⟩ : ∃ x, r=x*c := ⟨r/c,by field_simp⟩
  --> ⊢ (x * c + c / 2) * (2 / √(π * c) * boys 0 (x * c / c)) + c / √(π * c) * rexp (-(x * c / c)) = 2 / √(π * c) * ((x * c + 3 / 2 * c) * boys 0 (x * c / c) - 1 * (2 * (x * c) + 3 / 2 * c) * boys 1 (x * c / c) + 1 ^ 2 * (x * c) * boys 2 (x * c / c))
  simp only [mul_div_cancel_right₀ _ hc.ne'] at *
  --> a : (2 * ↑0 + 1) * boys 0 x = 2 * x * boys (0 + 1) x + rexp (-x)
  --> b : (2 * ↑1 + 1) * boys 1 x = 2 * x * boys (1 + 1) x + rexp (-x)
  --> ⊢ (x * c + c / 2) * (2 / √(π * c) * boys 0 x) + c / √(π * c) * rexp (-x) = 2 / √(π * c) * ((x * c + 3 / 2 * c) * boys 0 x - 1 * (2 * (x * c) + 3 / 2 * c) * boys 1 x + 1 ^ 2 * (x * c) * boys 2 x)
  norm_num at a b
  --> a : boys 0 x = 2 * x * boys 1 x + rexp (-x);  b : 3 * boys 1 x = 2 * x * boys 2 x + rexp (-x)
  linear_combination (-2*c/√(π*c))*a*2+(c/√(π*c))*b*1+(2*c/√(π*c))*a
def gs (a : ℝ) (A x : Space) := exp (-a*‖x-A‖^2)
lemma gs_gto (a A) : gs a A = gto a A 0 := by ext; simp [gs,gto]
lemma gs_trial {a} (h : 0<a) (A) : Trial (gs a A) := by rw [gs_gto]; fun_prop (disch := assumption)
lemma gs_lap (a A x) : -lap (gs a A) x/2 = (3*a-2*a^2*‖x-A‖^2)*gs a A x := by
  rw [gs_gto,lap_gto]
  --> ⊢ -(fun x => ∑ k, (↑(0 k) * (↑(0 k) - 1) * gto a A (Function.update 0 k (0 k - 2)) x - 2 * a * (2 * ↑(0 k) + 1) * gto a A 0 x + 4 * a ^ 2 * gto a A (Function.update 0 k (0 k + 2)) x)) x / 2 = (3 * a - 2 * a ^ 2 * ‖x - A‖ ^ 2) * gto a A 0 x
  simp [gto,Fin.sum_univ_three,Fin.prod_univ_three,nsq]; ring
lemma gs_mul {a b : ℝ} (h : 0<a+b) (A B x) : gs a (pt A) x*gs b (pt B) x = exp (-(a*b/(a+b))*∑ k ∈ range 3,(A k-B k)^2)*gs (a+b) (pt fun k => (a*A k+b*B k)/(a+b)) x := by
  simp only [gs,← exp_add]; congr 1
  simp [nsq,pt,sum_range_succ]; field_simp; ring
def av (c : ℝ) (P : Space) (f : Space → ℝ) := (∫ y, f y*gs c⁻¹ P y)/√(π*c)^3
lemma avs {c} (h : 0<c) (P : Space) : av c P (fun _ => 1)=1 ∧
    (∀ A, av c P (fun x => ‖x-A‖^2)=‖P-A‖^2+3/2*c) ∧
    (∀ A, av c P (fun x => 1/‖x-A‖)=qm_avg_inv c (‖P-A‖^2)) ∧
    (∀ A, av c P (fun x => 1/‖x-A‖^2)=qm_avg_inv_sq c (‖P-A‖^2)) ∧
    (∀ A B, av c P (fun x => ‖x-B‖^2/‖x-A‖)=qm_avg_sq_div c c c (‖P-A‖^2) (inner ℝ (P-B) (P-A)) (‖P-B‖^2)) ∧
    (∀ A B, av c P (fun x => ‖x-A‖^2*‖x-B‖^2)=(‖P-A‖^2+3/2*c)*(‖P-B‖^2+3/2*c)+2*c*inner ℝ (P-A) (P-B)+3/2*c^2) := by
  let K : Matrix (Fin 1) (Fin 1) ℝ := Matrix.diagonal fun _ => c
  have hK : K.PosDef := Matrix.PosDef.diagonal fun _ => h
  let u : Fin 1 → ℝ := 1
  have hu : u≠0 := one_ne_zero
  have a : cov K u u=c := by simp [cov,K,u]
  have b : combo u (fun _ => P)=P := by simp [combo,u]
  --> b : (combo u fun x => P) = P
  have e f : av c P f=avg K (fun _ => P) fun x => f (combo u x) := by rw [avg_comp_combo hK hu,a,b]; /-> ⊢ av c P f = (∫ (y : Space), f y * rexp (-c⁻¹ * ‖y - P‖ ^ 2)) / √(π * c) ^ 3 -/ rfl
  --> e : ∀ (f : Space → ℝ), av c P f = avg K (fun x => P) fun x => f (combo u x)
  simp only [e,avg_const hK,avg_sq hK,avg_inv hK hu,avg_inv_sq hK hu,avg_sq_div_norm hK hu,avg_sq_mul_sq hK,a,b,implies_true,and_self]
lemma gs_dist {p q : ℝ} (hp : 0<p) (hq : 0<q) (P Q) : ∫ x, ∫ y, gs p P x*gs q Q y*‖x-y‖ = √(π*p⁻¹)^3*√(π*q⁻¹)^3*dis1 (p⁻¹+q⁻¹) (‖P-Q‖^2) := by
  have e a A x : hermiteGauss a 0 (A-x)=gs a A x := by
    simp [hermiteGauss,gs,qm_gauss_derivative,nsq,Fin.prod_univ_three,← exp_add]
    --> ⊢ (A.ofLp 0 - x.ofLp 0) ^ 2 + (A.ofLp 1 - x.ofLp 1) ^ 2 + (A.ofLp 2 - x.ofLp 2) ^ 2 = (x.ofLp 0 - A.ofLp 0) ^ 2 + (x.ofLp 1 - A.ofLp 1) ^ 2 + (x.ofLp 2 - A.ofLp 2) ^ 2 ∨ a = 0
    first | ring1 | (left; ring1)
  have h := hermiteGauss_interaction (l:=0) (m:=0) (P:=P) (Q:=Q) (K:=fun x => ‖x‖) hp hq (by fun_prop)
  --> h : ∫ (x : Space) (y : Space), hermiteGauss p 0 (P - x) * hermiteGauss q 0 (Q - y) * ‖x - y‖ = (-1) ^ (0 0 + 0 1 + 0 2) * √(π / (p + q)) ^ 3 * ∫ (x : Space), ‖x - Q‖ * hermiteGauss (p * q / (p + q)) (0 + 0) (P - x)
  have hc : 0<p⁻¹+q⁻¹ := by positivity
  have a := (avs hc P).2.2.2.2.1 Q Q
  --> a : (av (p⁻¹ + q⁻¹) P fun x => ‖x - Q‖ ^ 2 / ‖x - Q‖) = qm_avg_sq_div (p⁻¹ + q⁻¹) (p⁻¹ + q⁻¹) (p⁻¹ + q⁻¹) (‖P - Q‖ ^ 2) (inner ℝ (P - Q) (P - Q)) (‖P - Q‖ ^ 2)
  have b (r : ℝ) : r^2/r=r := by rw [sq,mul_self_div_self]
  simp only [add_zero,e] at h
  --> h : ∫ (x : Space) (y : Space), gs p P x * gs q Q y * ‖x - y‖ = … * ∫ (x : Space), ‖x - Q‖ * gs (p * q / (p + q)) P x
  simp only [b,real_inner_self_eq_norm_sq] at a
  --> a : (av (p⁻¹ + q⁻¹) P fun x => ‖x - Q‖) = qm_avg_sq_div (p⁻¹ + q⁻¹) (p⁻¹ + q⁻¹) (p⁻¹ + q⁻¹) (‖P - Q‖ ^ 2) (‖P - Q‖ ^ 2) (‖P - Q‖ ^ 2)
  rw [h,dis1_eq hc,← a,av,show (p⁻¹+q⁻¹)⁻¹=p*q/(p+q) by field_simp; /-> ⊢ p + q = q + p -/ ring]
  --> ⊢ (-1) ^ (0 0 + 0 1 + 0 2) * √(π / (p + q)) ^ 3 * ∫ (x : Space), ‖x - Q‖ * gs (p * q / (p + q)) P x = √(π * p⁻¹) ^ 3 * √(π * q⁻¹) ^ 3 * ((∫ (y : Space), ‖y - Q‖ * gs (p * q / (p + q)) P y) / √(π * (p⁻¹ + q⁻¹)) ^ 3)
  rw [show √(π/(p+q))=√(π*p⁻¹)*√(π*q⁻¹)/√(π*(p⁻¹+q⁻¹)) by
    rw [← sqrt_mul (by positivity),← sqrt_div (by positivity)]; congr 1; field_simp; /-> ⊢ q + p = p + q -/ ring]
  --> ⊢ (-1) ^ (0 0 + 0 1 + 0 2) * (√(π * p⁻¹) * √(π * q⁻¹) / √(π * (p⁻¹ + q⁻¹))) ^ 3 * … = …
  simp only [Pi.zero_apply]; /-> ⊢ (-1) ^ (0 + 0 + 0) * … * … = √(π * p⁻¹) ^ 3 * √(π * q⁻¹) ^ 3 * ((∫ (x : Space), ‖x - Q‖ * gs (p * q / (p + q)) P x) / √(π * (p⁻¹ + q⁻¹)) ^ 3) -/ ring
end W
end
end

-- Module One
def One.Facts : Prop :=
  (((0 : ℝ) < (Numerics.«dl»)) ∧ (((Numerics.«nM») ≤ (Numerics.«nF»)) ∧ (((Numerics.«nM») ≤ (Numerics.«nB»)) ∧ ((3 : ℕ) ≤ (Numerics.«nM»))))) ∧
  (∀ «i» : ℕ, «i» < (Numerics.«nB») → ((0 : ℝ) < (Numerics.«bE» «i»))) ∧
  (∀ «a» : ℕ, «a» < (3 : ℕ) → (Numerics.psd (91 : ℕ) fun … (the rest restates the numerics in Lean)
section
noncomputable section
namespace W
open QM Numerics Finset Real
def ch (i) := gs (bE i) (pt (bX i))
def nu (a) := pt fun k => 0.83*nX a k
def qch (a i) (x : Space) := (3*bE i+1/2-2*bE i^2*‖x-pt (bX i)‖^2-7*(1/‖x-nu a‖))*ch i x
def va (a) (x : Space) := 1/2-7/‖x-nu a‖
lemma va_w (a) : Weight (va a) := by unfold va; /-> ⊢ Weight fun x => 1 / 2 - 7 / ‖x - nu a‖ -/ fun_prop
section
variable {i j : ℕ} (hi : 0<bE i) (hj : 0<bE j)
include hi
lemma ch_t : Trial (ch i) := gs_trial hi _
lemma qch_d (a) : Decays₂ (qch a i) := by have := ch_t hi; unfold qch; /-> this : Trial (ch i)  ⊢ Decays₂ fun x => (3 * bE i + 1 / 2 - 2 * bE i ^ 2 * ‖x - pt (bX i)‖ ^ 2 - 7 * (1 / ‖x - nu a‖)) * ch i x -/ fun_prop
lemma qch_g (a) {f} (hf : Trial f) : form₁ (va a) (ch i) f=∫ x,qch a i x*f x := by
  have := ch_t hi
  --> this : Trial (ch i)
  refine green₁ [] (va_w a) this hf (by unfold qch; fun_prop) (fun x _ => ?_) fun x _ => ?_
  --> x : Space;  x✝ : x ∉ []  ⊢ ContDiffAt ℝ 2 (ch i) x
  · exact (contDiff_const.mul ((contDiff_id.sub contDiff_const).norm_sq ℝ)).exp.contDiffAt
  --> x : Space;  x✝ : x ∉ []  ⊢ -lap (ch i) x / 2 + va a x * ch i x = qch a i x
  · simp only [qch,ch,gs_lap,va]; /-> ⊢ (3 * bE i - 2 * bE i ^ 2 * ‖x - pt (bX i)‖ ^ 2) * gs (bE i) (pt (bX i)) x + (1 / 2 - 7 / ‖x - nu a‖) * gs (bE i) (pt (bX i)) x = (3 * bE i + 1 / 2 - 2 * bE i ^ 2 * ‖x - pt (bX i)‖ ^ 2 - 7 * (1 / ‖x - nu a‖)) * gs (bE i) (pt (bX i)) x -/ ring
include hj
lemma bc_pos : 0<bc i j := by unfold bc; /-> ⊢ 0 < 1 / (bE i + bE j) -/ positivity
lemma ch_mul (x) : ch i x*ch j x=bS i j/√(π*bc i j)^3*gs (bc i j)⁻¹ (pt (bP i j)) x := by
  have := bc_pos hi hj
  --> this : 0 < bc i j
  rw [ch,ch,gs_mul (by positivity),bS,mul_div_cancel_right₀ _ (by positivity),bc,one_div,inv_inv]; /-> ⊢ rexp (-(bE i * bE j / (bE i + bE j)) * ∑ k ∈ range 3, (bX i k - bX j k) ^ 2) * gs (bE i + bE j) (pt fun k => (bE i * bX i k + bE j * bX j k) / (bE i + bE j)) x = rexp (-(bE i * bE j / (bE i + bE j)) * ∑ k ∈ range 3, (bX i k - bX j k) ^ 2) * gs (bE i + bE j) (pt (bP i j)) x -/ rfl
lemma ch_av (f : Space → ℝ) : ∫ x,f x*(ch i x*ch j x)=bS i j*av (bc i j) (pt (bP i j)) f := by
  simp only [ch_mul hi hj,mul_left_comm (f _),integral_const_mul,av]; /-> ⊢ bS i j / √(π * bc i j) ^ 3 * ∫ (a : Space), f a * gs (bc i j)⁻¹ (pt (bP i j)) a = bS i j * ((∫ (y : Space), f y * gs (bc i j)⁻¹ (pt (bP i j)) y) / √(π * bc i j) ^ 3) -/ ring
lemma bS_eq : ∫ x,ch i x*ch j x=bS i j := by
  simpa [(avs (bc_pos hi hj) _).1] using ch_av hi hj fun _ => 1
lemma bQ_eq (a) : ∫ x,qch a i x*ch j x=bQ a i j := by
  have := ch_t hi; have := ch_t hj
  --> this✝ : Trial (ch i);  this : Trial (ch j)
  obtain ⟨a0,a1,a2,-⟩ := avs (bc_pos hi hj) (pt (bP i j))
  --> a0 : (av (bc i j) (pt (bP i j)) fun x => 1) = 1
  --> a1 : ∀ (A : Space), (av (bc i j) (pt (bP i j)) fun x => ‖x - A‖ ^ 2) = ‖pt (bP i j) - A‖ ^ 2 + 3 / 2 * bc i j
  --> a2 : ∀ (A : Space), (av (bc i j) (pt (bP i j)) fun x => 1 / ‖x - A‖) = qm_avg_inv (bc i j) (‖pt (bP i j) - A‖ ^ 2)
  have e x : qch a i x*ch j x=(3*bE i+1/2)*(ch i x*ch j x)-2*bE i^2*(‖x-pt (bX i)‖^2*(ch i x*ch j x))-7*(1/‖x-nu a‖*(ch i x*ch j x)) := by unfold qch; /-> ⊢ (3 * bE i + 1 / 2 - 2 * bE i ^ 2 * ‖x - pt (bX i)‖ ^ 2 - 7 * (1 / ‖x - nu a‖)) * ch i x * ch j x = … -/ ring
  simp (disch := fun_prop) only [e,integral_sub,integral_const_mul]
  --> ⊢ (((3 * bE i + 1 / 2) * ∫ (a : Space), ch i a * ch j a) - 2 * bE i ^ 2 * ∫ (a : Space), ‖a - pt (bX i)‖ ^ 2 * (ch i a * ch j a)) - 7 * ∫ (a_1 : Space), 1 / ‖a_1 - nu a‖ * (ch i a_1 * ch j a_1) = bQ a i j
  simp only [ch_av hi hj,bS_eq hi hj,a1,a2,bQ,bV,inv1_eq (bc_pos hi hj),nu,ptd,bNN,bN]
  --> ⊢ (3 * bE i + 1 / 2) * bS i j - 2 * bE i ^ 2 * (bS i j * (∑ k ∈ range 3, (bP i j k - bX i k) ^ 2 + 3 / 2 * bc i j)) - 7 * (bS i j * qm_avg_inv (bc i j) (∑ k ∈ range 3, (bP i j k - 0.83 * nX a k) ^ 2)) = bS i j * (3 * (bE i * bE j * bc i j) + 1 / 2 - 2 * bE i ^ 2 * bDD i j - 7 * qm_avg_inv (bc i j) (∑ k ∈ range 3, (bP i j k - 0.83 * nX a k) ^ 2))
  generalize qm_avg_inv _ _=z
  --> z : ℝ  ⊢ … - 7 * (bS i j * z) = bS i j * (… - 7 * z)
  simp only [bDD,bD,bP,bc,sum_range_succ,sum_range_zero]; field_simp; ring
set_option maxHeartbeats 4000000 in
lemma bQQ0_eq (a) : ∫ x,qch a i x*qch a j x=bQQ0 a i j := by
  have := ch_t hi; have := ch_t hj
  --> this✝ : Trial (ch i);  this : Trial (ch j)
  have hc := bc_pos hi hj
  --> hc : 0 < bc i j
  obtain ⟨a0,a1,a2,a3,a4,a5⟩ := avs hc (pt (bP i j))
  --> a0 : (av (bc i j) (pt (bP i j)) fun x => 1) = 1
  --> a1 : ∀ (A : Space), (av (bc i j) (pt (bP i j)) fun x => ‖x - A‖ ^ 2) = ‖pt (bP i j) - A‖ ^ 2 + 3 / 2 * bc i j
  --> a2 : ∀ (A : Space), (av (bc i j) (pt (bP i j)) fun x => 1 / ‖x - A‖) = qm_avg_inv (bc i j) (‖pt (bP i j) - A‖ ^ 2)
  --> a3 : ∀ (A : Space), (av (bc i j) (pt (bP i j)) fun x => 1 / ‖x - A‖ ^ 2) = qm_avg_inv_sq (bc i j) (‖pt (bP i j) - A‖ ^ 2)
  --> a4 : ∀ (A B : Space), (av (bc i j) (pt (bP i j)) fun x => ‖x - B‖ ^ 2 / ‖x - A‖) = qm_avg_sq_div (bc i j) (bc i j) (bc i j) (‖pt (bP i j) - A‖ ^ 2) (inner ℝ (pt (bP i j) - B) (pt (bP i j) - A)) (‖pt (bP i j) - B‖ ^ 2)
  --> a5 : ∀ (A B : Space), (av (bc i j) (pt (bP i j)) fun x => ‖x - A‖ ^ 2 * ‖x - B‖ ^ 2) = (‖pt (bP i j) - A‖ ^ 2 + 3 / 2 * bc i j) * (‖pt (bP i j) - B‖ ^ 2 + 3 / 2 * bc i j) + 2 * bc i j * inner ℝ (pt (bP i j) - A) (pt (bP i j) - B) + 3 / 2 * bc i j ^ 2
  have e x : qch a i x*qch a j x=(3*bE i+1/2)*(3*bE j+1/2)*(ch i x*ch j x)
    -2*bE i^2*(3*bE j+1/2)*(‖x-pt (bX i)‖^2*(ch i x*ch j x))
    -2*bE j^2*(3*bE i+1/2)*(‖x-pt (bX j)‖^2*(ch i x*ch j x))
    -7*(3*bE i+3*bE j+1)*(1/‖x-nu a‖*(ch i x*ch j x))
    +49*(1/‖x-nu a‖^2*(ch i x*ch j x))
    +14*bE i^2*(‖x-pt (bX i)‖^2/‖x-nu a‖*(ch i x*ch j x))
    +14*bE j^2*(‖x-pt (bX j)‖^2/‖x-nu a‖*(ch i x*ch j x))
    +4*bE i^2*bE j^2*(‖x-pt (bX i)‖^2*‖x-pt (bX j)‖^2*(ch i x*ch j x)) := by unfold qch; /-> ⊢ (3 * bE i + 1 / 2 - 2 * bE i ^ 2 * ‖x - pt (bX i)‖ ^ 2 - 7 * (1 / ‖x - nu a‖)) * ch i x * ((3 * bE j + 1 / 2 - 2 * bE j ^ 2 * ‖x - pt (bX j)‖ ^ 2 - 7 * (1 / ‖x - nu a‖)) * ch j x) = … -/ ring
  simp (disch := fun_prop) only [e,integral_sub,integral_add,integral_const_mul]
  have hr : ‖pt (bP i j)-nu a‖^2=bNN a i j := ptd _ _
  simp only [ch_av hi hj,bS_eq hi hj,a1,a2,a3,a4,a5,bQQ0,bV,inv1_eq hc,hr,qm_avg_inv,qm_avg_sq_div,div_self hc.ne']
  have b := boys_succ 1 (bNN a i j/bc i j)
  --> b : (2 * ↑1 + 1) * boys 1 (bNN a i j / bc i j) = 2 * (bNN a i j / bc i j) * boys (1 + 1) (bNN a i j / bc i j) + rexp (-(bNN a i j / bc i j))
  --> ⊢ (long)
  rw [show exp (-(bNN a i j/bc i j))=3*boys 1 (bNN a i j/bc i j)-2*(bNN a i j/bc i j)*boys 2 (bNN a i j/bc i j) by norm_num at b; /-> b : 3 * boys 1 (bNN a i j / bc i j) = 2 * (bNN a i j / bc i j) * boys 2 (bNN a i j / bc i j) + rexp (-(bNN a i j / bc i j)) -/ linarith]
  have d0 k : bD j i k= -bE i/bE j*bD i j k := by unfold bD; field_simp; /-> ⊢ (bX i k - bX j k) * (bE i + bE j) = -((bE j + bE i) * (bX j k - bX i k)) -/ ring
  have d1 : pt (bP i j)-pt (bX i)=pt (bD i j) := by ext k; simp [pt,bP,bD]; field_simp; /-> k : Fin 3  ⊢ bE i * bX i ↑k + bE j * bX j ↑k - bX i ↑k * (bE i + bE j) = bE j * (bX j ↑k - bX i ↑k) -/ ring
  have d2 : pt (bP i j)-pt (bX j)=pt (bD j i) := by ext k; simp [pt,bP,bD]; field_simp; /-> k : Fin 3  ⊢ (bE i * bX i ↑k + bE j * bX j ↑k - bX j ↑k * (bE i + bE j)) * (bE j + bE i) = bE i * (bE i + bE j) * (bX i ↑k - bX j ↑k) -/ ring
  have d3 : pt (bP i j)-nu a=pt (bN a i j) := rfl
  have ip f g : inner ℝ (pt f) (pt g)=g 0*f 0+g 1*f 1+g 2*f 2 := by simp [pt,PiLp.inner_apply,Fin.sum_univ_three]
  simp only [d1,d2,d3,← real_inner_self_eq_norm_sq,ip,d0,bDD,sum_range_succ,sum_range_zero]
  generalize boys 0 _=f0,boys 1 _=f1,boys 2 _=f2,qm_avg_inv_sq _ _=z,2/√(π*bc i j)=w
  --> f0 f1 f2 z w : ℝ  ⊢ (long)
  unfold bc; field_simp; ring
lemma bQQ_eq (a) : ∫ x,qch a i x*qch a j x=bQQ a i j := by
  unfold bQQ bQQ1; split_ifs
  --> h✝ : j ≤ i  ⊢ ∫ (x : Space), qch a i x * qch a j x = bQQ0 a i j
  · exact bQQ0_eq hi hj a
  --> h✝¹ : ¬j ≤ i;  h✝ : i ≤ j  ⊢ ∫ (x : Space), qch a i x * qch a j x = bQQ0 a j i
  · simpa only [mul_comm] using bQQ0_eq hj hi a
  --> h✝¹ : ¬j ≤ i;  h✝ : ¬i ≤ j  ⊢ ∫ (x : Space), qch a i x * qch a j x = 0
  · omega
end
def vm (n : ℕ) (x : ℕ → ℝ) (C : ℕ → ℕ → ℝ) (i : ℕ) := ∑ p ∈ range n,x p*C p i
lemma vm_dot (n m x C) (y : ℕ → ℝ) : ∑ i ∈ range m,vm n x C i*y i=∑ p ∈ range n,x p*∑ i ∈ range m,C p i*y i := by
  simp only [vm,sum_mul,mul_sum,mul_assoc]; exact sum_comm
def bi (n : ℕ) (A : ℕ → ℕ → ℝ) (x y : ℕ → ℝ) := ∑ j ∈ range n,x j*∑ i ∈ range n,y i*A j i
lemma bi_eq (n A x y) : bi n A x y=∑ j ∈ range n,∑ i ∈ range n,x j*A j i*y i := by
  simp only [bi,mul_sum]; congr! 2; ring
lemma bi_t (n A x y) : bi n A x y=bi n (fun i j => A j i) y x := by
  rw [bi_eq,bi_eq,sum_comm]; congr! 2; /-> a✝¹ : x✝¹ ∈ range n;  a✝ : x✝ ∈ range n  ⊢ x x✝ * A x✝ x✝¹ * y x✝¹ = y x✝¹ * A x✝ x✝¹ * x x✝ -/ ring
lemma bi_vm (n m A x U V) : bi n A (vm m x U) (vm m x V)=quad m (fun p q => bi n A (U q) (V p)) x := by
  rw [← quad_transpose,quad,← bi_eq,bi,vm_dot,bi]; congr! 2 with p
  --> p : ℕ;  a✝ : p ∈ range m
  --> ⊢ ∑ i ∈ range n, U p i * ∑ i_1 ∈ range n, vm m x V i_1 * A i i_1 = ∑ i ∈ range m, x i * bi n A (U p) (V i)
  rw [← bi,bi_t,bi,vm_dot]; congr! 2; rw [bi_t]; /-> a✝ : x✝ ∈ range m  ⊢ ∑ i ∈ range n, V x✝ i * ∑ i_1 ∈ range n, U p i_1 * A i_1 i = bi n (fun i j => A j i) (V x✝) (U p) -/ rfl
lemma sum_lt {n m : ℕ} (h : n ≤ m) (f : ℕ → ℝ) : ∑ i ∈ range m,(if i<n then f i else 0)=∑ i ∈ range n,f i := by
  rw [← sum_filter]; congr 1; ext; simp; omega
lemma quad_pad {n m : ℕ} (h : n ≤ m) (A : ℕ → ℕ → ℝ) (x : ℕ → ℝ) : quad m (fun p q => if p<n ∧ q<n then A p q else 0) x=quad n A x := by 
  simp [quad,ite_and,sum_lt h]
def lc (c : ℕ → ℝ) (x : Space) := ∑ i ∈ range nB,c i*ch i x
def ph (p) := lc (bC p)
lemma hyd (a) : IndexLE Trial (fun f => form₁ (va a) f f) 91 := by
  have hv : Weight fun x : Space => -7/‖x-nu a‖ := by fun_prop
  have h : FewBelow Test (form₁ fun x => -7/‖x-nu a‖) (-1/2) 91 := by
    refine (isL2Form_form₁ hv).test.fewBelow (hydrogenShells 6) (fun q x => hydrogenState 7 q (x-nu a)) (fun q hq => ?_) (by decide +kernel) fun f hf h => ?_
    --> q : ℕ × ℤ × ℕ;  hq : q ∈ hydrogenShells 6  ⊢ MemLp (fun x => hydrogenState 7 q (x - nu a)) 2 volume
    · have := trial_hydrogenState (Z:=7) (by norm_num) hq
      --> this : Trial (hydrogenState 7 q)
      exact (Decays₂.memLp (f:=hydrogenState 7 q) (by fun_prop)).comp_measurePreserving (measurePreserving_sub_right volume (nu a))
    --> f : Space → ℝ;  hf : Test f
    --> h : ∀ a_1 ∈ hydrogenShells 6, ∫ (x : Space), hydrogenState 7 a_1 (x - nu a) * f x = 0
    --> ⊢ -1 / 2 * ∫ (x : Space), f x ^ 2 ≤ form₁ (fun x => -7 / ‖x - nu a‖) f f
    · have b := hydrogen_shells (Z:=7) (by norm_num) (nu a) 6 hf
      --> b : (bohrLevel 7 6 * ∫ (x : Space), f x ^ 2) - ∑ q ∈ hydrogenShells 6, (bohrLevel 7 6 - bohrLevel 7 (q.2.2 + q.1)) * (∫ (x : Space), hydrogenState 7 q (x - nu a) * f x) ^ 2 ≤ form₁ (fun x => -7 / ‖x - nu a‖) f f
      rw [sum_eq_zero (fun q hq => by rw [h q hq]; simp),show bohrLevel 7 6= -1/2 by norm_num [bohrLevel]] at b
      --> b : (-1 / 2 * ∫ (x : Space), f x ^ 2) - 0 ≤ form₁ (fun x => -7 / ‖x - nu a‖) f f
      linarith
  refine (fewBelow_trial hv h).mono fun f hf => ⟨hf,fun b => ?_⟩
  --> f : Space → ℝ;  hf : Trial f
  --> b : 0 ≤ form₁ (fun x => -7 / ‖x - nu a‖) f f - -1 / 2 * ∫ (x : Space), f x ^ 2
  --> ⊢ 0 ≤ form₁ (va a) f f
  have e x : va a x*f x^2=1/2*f x^2+ -7/‖x-nu a‖*f x^2 := by unfold va; /-> ⊢ (1 / 2 - 7 / ‖x - nu a‖) * f x ^ 2 = 1 / 2 * f x ^ 2 + -7 / ‖x - nu a‖ * f x ^ 2 -/ ring
  rw [form₁_self hv hf] at b
  --> b : 0 ≤ ((∫ (x : Space), gradSq f x) / 2 + ∫ (x : Space), -7 / ‖x - nu a‖ * f x ^ 2) - -1 / 2 * ∫ (x : Space), f x ^ 2
  rw [form₁_self (va_w a) hf]
  --> ⊢ 0 ≤ (∫ (x : Space), gradSq f x) / 2 + ∫ (x : Space), va a x * f x ^ 2
  simp (disch := fun_prop) only [e,integral_add,integral_const_mul]; /-> ⊢ 0 ≤ (∫ (x : Space), gradSq f x) / 2 + ((1 / 2 * ∫ (a : Space), f a ^ 2) + ∫ (a_1 : Space), -7 / ‖a_1 - nu a‖ * f a_1 ^ 2) -/ linarith
lemma fixup {q : (Space → ℝ) → ℝ} {n} (h : IndexLE Trial q n) (u : ℕ → Space → ℝ) (hu : ∀ i,Trial (u i))
    (hn : ∀ c : ℕ → ℝ, 0≤q (fun x => ∑ i ∈ range n,c i*u i x) → ∀ i<n,c i=0) {f} (hf : Trial f) :
    ∃ c : ℕ → ℝ,0≤q fun x => f x-∑ i ∈ range n,c i*u i x := by
  obtain ⟨l,hl⟩ := h
  --> l : (Space → ℝ) →ₗ[ℝ] Fin n → ℝ;  hl : ∀ (f : Space → ℝ), Trial f → l f = 0 → 0 ≤ q f
  let L := Fintype.linearCombination ℝ fun i : Fin n => u i
  let E (c : Fin n → ℝ) (i : ℕ) := if h : i<n then c ⟨i,h⟩ else 0
  have e c : L c=fun x => ∑ i ∈ range n,E c i*u i x := by ext; /-> x✝ : Space  ⊢ L c x✝ = ∑ i ∈ range n, E c i * u i x✝ -/ simp [L,E,sum_range,Fintype.linearCombination_apply]
  have t c : Trial (L c) := by rw [e]; generalize E c=d; /-> d : ℕ → ℝ  ⊢ Trial fun x => ∑ i ∈ range n, d i * u i x -/ fun_prop
  have inj : Function.Injective (l ∘ₗ L) := by
    rw [injective_iff_map_eq_zero]; intro c hc; ext i
    --> c : Fin n → ℝ;  hc : (l ∘ₗ L) c = 0;  i : Fin n  ⊢ c i = 0 i
    simpa [E] using hn (E c) (e c ▸ hl _ (t c) hc) i i.2
  obtain ⟨c,hc⟩ := LinearMap.surjective_of_injective inj (l f)
  --> c : Fin n → ℝ;  hc : (l ∘ₗ L) c = l f
  have := hl (f-L c) (hf.sub (t c)) (by rw [map_sub,← hc]; /-> ⊢ (l ∘ₗ L) c - l (L c) = 0 -/ simp)
  --> this : 0 ≤ q (f - L c)
  rw [e] at this; /-> this : 0 ≤ q (f - fun x => ∑ i ∈ range n, E c i * u i x) -/ exact ⟨_,this⟩
variable (H : One.Facts)
include H
lemma pos {i} (h : i ∈ range nB) : 0<bE i := H.2.1 i (by simpa using h)
lemma lc_t (c) : Trial (lc c) := Trial.sum _ fun i hi => by have := ch_t (pos H hi); /-> this : Trial (ch i)  ⊢ Trial fun x => c i * ch i x -/ fun_prop
lemma lc_int (c) {f} (hf : Trial f) : ∫ x,lc c x*f x=∑ i ∈ range nB,c i*∫ x,ch i x*f x := by
  simp only [lc,sum_mul,mul_assoc]
  --> ⊢ ∫ (x : Space), ∑ x_1 ∈ range nB, c x_1 * (ch x_1 x * f x) = ∑ i ∈ range nB, c i * ∫ (x : Space), ch i x * f x
  rw [integral_finsetSum _ fun i hi => by have := ch_t (pos H hi); /-> i : ℕ;  hi : i ∈ range nB;  this : Trial (ch i)  ⊢ Integrable (fun x => c i * (ch i x * f x)) volume -/ fun_prop]
  --> ⊢ ∑ i ∈ range nB, ∫ (a : Space), c i * (ch i a * f a) = ∑ i ∈ range nB, c i * ∫ (x : Space), ch i x * f x
  simp only [integral_const_mul]
lemma lc_S (c d) : ∫ x,lc c x*lc d x=bi nB bS c d := by
  unfold lc
  --> ⊢ ∫ (x : Space), (∑ i ∈ range nB, c i * ch i x) * ∑ i ∈ range nB, d i * ch i x = bi nB bS c d
  rw [bi_eq,integral_sum_mul_sum _ _ _ _ fun i hi j hj => by have := ch_t (pos H hi); have := ch_t (pos H hj); /-> i : ℕ;  hi : i ∈ range nB;  j : ℕ;  hj : j ∈ range nB;  this✝ : Trial (ch i);  this : Trial (ch j)  ⊢ Integrable (fun x => ch i x * ch j x) volume -/ fun_prop]
  --> ⊢ ∑ i ∈ range nB, ∑ j ∈ range nB, (c i * ∫ (x : Space), ch i x * ch j x) * d j = ∑ j ∈ range nB, ∑ i ∈ range nB, c j * bS j i * d i
  congr! 4 with i hi j hj; /-> i : ℕ;  hi : i ∈ range nB;  j : ℕ;  hj : j ∈ range nB  ⊢ ∫ (x : Space), ch i x * ch j x = bS i j -/ exact bS_eq (pos H hi) (pos H hj)
lemma lc_Q (a c d) : form₁ (va a) (lc c) (lc d)=bi nB (bQ a) c d := by
  unfold lc
  --> ⊢ (form₁ (va a) (fun x => ∑ i ∈ range nB, c i * ch i x) fun x => ∑ i ∈ range nB, d i * ch i x) = bi nB (bQ a) c d
  rw [bi_eq,form₁_sum_sum (va_w a) _ _ _ _ (fun i hi => ch_t (pos H hi)) fun i hi => ch_t (pos H hi)]
  --> ⊢ ∑ i ∈ range nB, ∑ j ∈ range nB, c i * form₁ (va a) (ch i) (ch j) * d j = ∑ j ∈ range nB, ∑ i ∈ range nB, c j * bQ a j i * d i
  refine sum_congr rfl fun i hi => sum_congr rfl fun j hj => ?_
  --> i : ℕ;  hi : i ∈ range nB;  j : ℕ;  hj : j ∈ range nB
  --> ⊢ c i * form₁ (va a) (ch i) (ch j) * d j = c i * bQ a i j * d j
  rw [qch_g (pos H hi) a (ch_t (pos H hj)),bQ_eq (pos H hi) (pos H hj)]
lemma resid (a v k) {f} (hf : Trial f) (h : 0≤form₁ (va a) (fun x => f x-lc v x) fun x => f x-lc v x) :
    dl*(2*(∫ x,lc k x*f x)-bi nB (bQ a) v v)-(bi nB (bQQ a) v v+bi nB bS k k-2*bi nB (bQ a) k v)≤dl*(form₁ (va a) f f+dl*∫ x,f x^2) := by
  have tv := lc_t H v; have tk := lc_t H k
  --> tv : Trial (lc v);  tk : Trial (lc k)
  obtain ⟨r,hr⟩ : ∃ r : Space → ℝ,r=fun x => ∑ i ∈ range nB,v i*qch a i x := ⟨_,rfl⟩
  have tr : Decays₂ r := hr ▸ Decays₂.sum _ fun i hi => by have := qch_d (pos H hi) a; /-> i : ℕ;  hi : i ∈ range nB;  this : Decays₂ (qch a i)  ⊢ Decays₂ fun x => v i * qch a i x -/ fun_prop
  have F := (isL2Form_form₁ (va_w a)).toIsForm
  --> F : IsForm Trial (form₁ (va a))
  have g {f} (hf : Trial f) : ∫ x,r x*f x=form₁ (va a) (lc v) f := by
    have := form₁_sum_sum (w:=fun _ => f) (va_w a) (range nB) (range 1) v (fun _ => 1) (fun i hi => ch_t (pos H hi)) fun _ _ => hf
    --> this : (form₁ (va a) (fun x => ∑ i ∈ range nB, v i * ch i x) fun x => ∑ j ∈ range 1, 1 * f x) = ∑ i ∈ range nB, ∑ j ∈ range 1, v i * form₁ (va a) (ch i) f * 1
    simp only [sum_range_one,one_mul,mul_one] at this
    --> this : (form₁ (va a) … fun x => f x) = ∑ x ∈ range nB, v x * form₁ (va a) (ch x) f
    refine Eq.trans ?_ this.symm
    --> ⊢ ∫ (x : Space), r x * f x = ∑ x ∈ range nB, v x * form₁ (va a) (ch x) f
    simp only [hr,sum_mul,mul_assoc]
    --> ⊢ ∫ (x : Space), ∑ x_1 ∈ range nB, v x_1 * (qch a x_1 x * f x) = ∑ x ∈ range nB, v x * form₁ (va a) (ch x) f
    rw [integral_finsetSum _ fun i hi => by have := qch_d (pos H hi) a; /-> i : ℕ;  hi : i ∈ range nB;  this : Decays₂ (qch a i)  ⊢ Integrable (fun x => v i * (qch a i x * f x)) volume -/ fun_prop]
    --> ⊢ ∑ i ∈ range nB, ∫ (a_1 : Space), v i * (qch a i a_1 * f a_1) = ∑ x ∈ range nB, v x * form₁ (va a) (ch x) f
    exact sum_congr rfl fun i hi => by rw [integral_const_mul,qch_g (pos H hi) a hf]
  have rr : ∫ x,r x*r x=bi nB (bQQ a) v v := by
    rw [hr,bi_eq,integral_sum_mul_sum _ _ _ _ fun i hi j hj => by have := qch_d (pos H hi) a; have := qch_d (pos H hj) a; /-> i : ℕ;  hi : i ∈ range nB;  j : ℕ;  hj : j ∈ range nB;  this✝ : Decays₂ (qch a i);  this : Decays₂ (qch a j)  ⊢ Integrable (fun x => qch a i x * qch a j x) volume -/ fun_prop]
    --> ⊢ ∑ i ∈ range nB, ∑ j ∈ range nB, (v i * ∫ (x : Space), qch a i x * qch a j x) * v j = ∑ j ∈ range nB, ∑ i ∈ range nB, v j * bQQ a j i * v i
    congr! 4 with i hi j hj; /-> i : ℕ;  hi : i ∈ range nB;  j : ℕ;  hj : j ∈ range nB  ⊢ ∫ (x : Space), qch a i x * qch a j x = bQQ a i j -/ exact bQQ_eq (pos H hi) (pos H hj) a
  have p : 0≤∫ x,(dl^2*f x^2+2*dl*(r x*f x)-2*dl*(lc k x*f x)+r x*r x+lc k x*lc k x-2*(r x*lc k x)) :=
    integral_nonneg fun x => (sq_nonneg (dl*f x+r x-lc k x)).trans_eq (by ring)
  simp (disch := fun_prop) only [integral_add,integral_sub,integral_const_mul] at p
  --> p : 0 ≤ (((((dl ^ 2 * ∫ (a : Space), f a ^ 2) + 2 * dl * ∫ (a : Space), r a * f a) - 2 * dl * ∫ (a : Space), lc k a * f a) + ∫ (a : Space), r a * r a) + ∫ (a : Space), lc k a * lc k a) - 2 * ∫ (a : Space), r a * lc k a
  rw [rr,g hf,g tk,lc_S H,F.symm _ _ tv tk,lc_Q H] at p
  --> p : 0 ≤ ((dl ^ 2 * ∫ (a : Space), f a ^ 2) + 2 * dl * form₁ (va a) (lc v) f - …) + bi nB (bQQ a) v v + bi nB bS k k - 2 * bi nB (bQ a) k v
  have t := F.closed (-1) _ _ tv hf
  --> t : Trial (-1 • lc v + f)
  rw [show (fun x => f x-lc v x)=(-1:ℝ) • lc v+f by ext; simp; ring,F.linear _ t _ _ _ tv hf,F.symm _ _ t tv,F.symm _ _ t hf,F.linear _ tv _ _ _ tv hf,F.linear _ hf _ _ _ tv hf,F.symm _ _ hf tv,lc_Q H] at h
  --> h : 0 ≤ -1 * (-1 * bi nB (bQ a) v v + form₁ (va a) (lc v) f) + (-1 * form₁ (va a) (lc v) f + form₁ (va a) f f)
  linarith [mul_nonneg H.1.1.le h]
lemma centre (a) (ha : a<3) {f} (hf : Trial f) (x : ℕ → ℝ) (hx : ∀ p,∫ y,lc (bC p) y*f y=x p) :
    2*(∑ p ∈ range nF,x p*∑ i ∈ range nB,bk a p i*∫ y,ch i y*f y)+quad nF (bH a) x≤form₁ (va a) f f+dl*∫ y,f y^2 := by
  have lv n c U y : lc (vm n c U) y=∑ p ∈ range n,c p*lc (U p) y := vm_dot ..
  obtain ⟨c,hc⟩ := fixup (hyd a) (fun i => lc (bv a (nF+i))) (fun _ => lc_t H _) (fun c h i hi => by
    --> c : ℕ → ℝ
    --> h : 0 ≤ form₁ (va a) (fun x => ∑ i ∈ range 91, c i * lc (bv a (nF + i)) x) fun x => ∑ i ∈ range 91, c i * lc (bv a (nF + i)) x
    --> i : ℕ;  hi : i < 91  ⊢ c i = 0
    simp only [← lv _ c fun i => bv a (nF+i)] at h
    --> h : 0 ≤ form₁ (va a) (fun x => lc (vm 91 c fun i => bv a (nF + i)) x) fun x => lc (vm 91 c fun i => bv a (nF + i)) x
    rw [lc_Q H,bi_vm] at h
    --> h : 0 ≤ quad 91 (fun p q => bi nB (bQ a) (bv a (nF + q)) (bv a (nF + p))) c
    have b := quad_nonneg (H.2.2.1 a (by simpa using ha)) c
    --> b : 0 ≤ quad 91 (fun p q => -∑ j ∈ range nB, bv a (nF + q) j * bvQ a (nF + p) j - if p = q then 1e-3 else 0) c
    rw [quad_sub,quad_neg,quad_diagonal] at b
    --> b : 0 ≤ -quad 91 (fun p q => …) c - ∑ i ∈ range 91, 1e-3 * c i ^ 2
    have d := single_le_sum (f:=fun i => (0.001:ℝ)*c i^2) (fun _ _ => by positivity) (mem_range.2 hi)
    --> d : 1e-3 * c i ^ 2 ≤ ∑ x ∈ range 91, 1e-3 * c x ^ 2
    simp only [bi] at h; simp only [bvQ] at b
    --> h : 0 ≤ quad 91 (fun p q => ∑ j ∈ range nB, bv a (nF + q) j * ∑ i ∈ range nB, bv a (nF + p) i * bQ a j i) c
    --> b : 0 ≤ -quad 91 (fun p q => ∑ j ∈ range nB, bv a (nF + q) j * ∑ i ∈ range nB, bv a (nF + p) i * bQ a j i) c - ∑ i ∈ range 91, 1e-3 * c i ^ 2
    exact pow_eq_zero_iff two_ne_zero |>.1 (le_antisymm (by linarith) (sq_nonneg _))) (hf.sub (lc_t H (vm nF x (bv a))))
  --> c : ℕ → ℝ
  --> hc : 0 ≤ form₁ (va a) (fun x_1 => f x_1 - lc (vm nF x (bv a)) x_1 - ∑ i ∈ range 91, c i * lc (bv a (nF + i)) x_1) fun x_1 => f x_1 - lc (vm nF x (bv a)) x_1 - ∑ i ∈ range 91, c i * lc (bv a (nF + i)) x_1
  let z p := if p<nF then x p else c (p-nF)
  have z1 p (h : p ∈ range nF) : z p=x p := if_pos (mem_range.1 h)
  have z2 p : z (nF+p)=c p := by simp [z]
  have sp (g : ℕ → ℝ) : ∑ p ∈ range (nF+91),z p*g p=∑ p ∈ range nF,x p*g p+∑ p ∈ range 91,c p*g (nF+p) := by
    rw [sum_range_add]; /-> ⊢ ∑ x ∈ range nF, z x * g x + ∑ x ∈ range 91, z (nF + x) * g (nF + x) = … -/ simp +contextual only [z1,z2]
  have r := resid H a (vm (nF+91) z (bv a)) (vm (nF+91) z (bk a)) hf (by simpa only [lv,sp,sub_sub] using hc)
  --> r : dl * ((2 * ∫ (x : Space), lc (vm (nF + 91) z (bk a)) x * f x) - bi nB (bQ a) (vm (nF + 91) z (bv a)) (vm (nF + 91) z (bv a))) - (bi nB (bQQ a) (vm (nF + 91) z (bv a)) (vm (nF + 91) z (bv a)) + bi nB bS (vm (nF + 91) z (bk a)) (vm (nF + 91) z (bk a)) - 2 * bi nB (bQ a) (vm (nF + 91) z (bk a)) (vm (nF + 91) z (bv a))) ≤ dl * (form₁ (va a) f f + dl * ∫ (x : Space), f x ^ 2)
  have b := quad_nonneg (H.2.2.2.1 a (by simpa using ha)) z
  --> b : 0 ≤ quad (nF + 91) (fun p q => dl * ((2 * if nF ≤ p ∧ q < nF then bA a (p - nF) q else 0) - if p < nF ∧ q < nF then bH a p q else 0) - bG a p q) z
  have eG p q : bG a p q=bi nB (bQQ a) (bv a q) (bv a p)+dl*bi nB (bQ a) (bv a q) (bv a p)+(bi nB bS (bk a q) (bk a p)+(-2)*bi nB (bQ a) (bk a q) (bv a p)) := by
    simp only [bG,bvQQ,bkS,mul_add,sum_add_distrib,mul_left_comm (bv a q _) dl,mul_left_comm (bk a q _) (-2),← mul_sum]; /-> ⊢ ∑ x ∈ range nB, bv a q x * ∑ i ∈ range nB, bv a p i * bQQ a x i + dl * ∑ i ∈ range nB, bv a q i * bvQ a p i + (∑ x ∈ range nB, bk a q x * ∑ i ∈ range nB, bk a p i * bS x i + -2 * ∑ i ∈ range nB, bk a q i * bvQ a p i) = … -/ rfl
  simp only [eG,quad_sub,quad_add,quad_mul,quad_pad (Nat.le_add_right nF 91)] at b
  --> b : 0 ≤ dl * (2 * quad (nF + 91) (fun i j => if nF ≤ i ∧ j < nF then bA a (i - nF) j else 0) z - quad nF (bH a) z) - (quad (nF + 91) (fun i j => bi nB (bQQ a) (bv a j) (bv a i)) z + dl * quad (nF + 91) (fun i j => bi nB (bQ a) (bv a j) (bv a i)) z + (quad (nF + 91) (fun i j => bi nB bS (bk a j) (bk a i)) z + -2 * quad (nF + 91) (fun i j => bi nB (bQ a) (bk a j) (bv a i)) z))
  have e1 : quad nF (bH a) z=quad nF (bH a) x := by simp +contextual only [quad,z1]
  have e2 : quad (nF+91) (fun p q => if nF≤p ∧ q<nF then bA a (p-nF) q else 0) z=∑ p ∈ range 91,c p*∑ i ∈ range nB,bk a (nF+p) i*∫ y,ch i y*f y := by
    rw [quad,← bi_eq,bi,sp,sum_eq_zero (fun p hp => by simp [not_le.2 (mem_range.1 hp)]),zero_add]
    --> ⊢ (∑ p ∈ range 91, c p * ∑ i ∈ range (nF + 91), z i * if nF ≤ nF + p ∧ i < nF then bA a (nF + p - nF) i else 0) = …
    refine sum_congr rfl fun p _ => congrArg _ ?_
    --> p : ℕ;  x✝ : p ∈ range 91  ⊢ (∑ i ∈ range (nF + 91), …) = …
    have : bk a (nF+p)=vm nF (bA a p) bC := by ext; /-> ⊢ bk a (nF + p) x✝ = vm nF (bA a p) bC x✝ -/ simp [bk,vm]
    rw [this,vm_dot,sp]; simp only [← lc_int H _ hf,hx]
    --> ⊢ ((∑ p_1 ∈ range nF, x p_1 * if nF ≤ nF + p ∧ p_1 < nF then bA a (nF + p - nF) p_1 else 0) + ∑ p_1 ∈ range 91, c p_1 * if nF ≤ nF + p ∧ nF + p_1 < nF then bA a (nF + p - nF) (nF + p_1) else 0) = ∑ x_1 ∈ range nF, bA a p x_1 * x x_1
    simp [mul_comm]; /-> ⊢ (∑ x_1 ∈ range nF, if x_1 < nF then x x_1 * bA a p x_1 else 0) = ∑ x_1 ∈ range nF, x x_1 * bA a p x_1 -/ exact sum_lt le_rfl _
  rw [lc_int H _ hf,vm_dot,sp] at r
  --> r : dl * (2 * ((∑ p ∈ range nF, x p * ∑ i ∈ range nB, bk a p i * ∫ (x : Space), ch i x * f x) + ∑ p ∈ range 91, c p * ∑ i ∈ range nB, bk a (nF + p) i * ∫ (x : Space), ch i x * f x) - …) - … ≤ …
  simp only [bi_vm] at r
  --> r : dl * (… - quad (nF + 91) (fun p q => bi nB (bQ a) (bv a q) (bv a p)) z) - (quad (nF + 91) (fun p q => bi nB (bQQ a) (bv a q) (bv a p)) z + quad (nF + 91) (fun p q => bi nB bS (bk a q) (bk a p)) z - 2 * quad (nF + 91) (fun p q => bi nB (bQ a) (bk a q) (bv a p)) z) ≤ …
  rw [e1,e2] at b
  --> b : 0 ≤ dl * ((2 * ∑ p ∈ range 91, c p * ∑ i ∈ range nB, bk a (nF + p) i * ∫ (y : Space), ch i y * f y) - quad nF (bH a) x) - …
  exact le_of_mul_le_mul_left (by linarith) H.1.1
def vn (x : Space) := -(4/‖x-nu 0‖+1/‖x-nu 1‖+2/‖x-nu 2‖)
omit H in
lemma vn_w : Weight vn := by unfold vn; /-> ⊢ Weight fun x => -(4 / ‖x - nu 0‖ + 1 / ‖x - nu 1‖ + 2 / ‖x - nu 2‖) -/ fun_prop
lemma onebody {f} (hf : Trial f) : (-1/2-dl)*(∫ y,f y^2)+quad nM hT (fun p => ∫ y,ph p y*f y)≤form₁ vn f f := by
  set x := fun p => ∫ y,ph p y*f y
  --> ⊢ ((-1 / 2 - dl) * ∫ (y : Space), f y ^ 2) + quad nM hT x ≤ form₁ vn f f
  have hx p : ∫ y,lc (bC p) y*f y=x p := rfl
  have c a ha := centre H a ha hf x hx
  --> c : ∀ a < 3, (2 * ∑ p ∈ range nF, x p * ∑ i ∈ range nB, bk a p i * ∫ (y : Space), ch i y * f y) + quad nF (bH a) x ≤ form₁ (va a) f f + dl * ∫ (y : Space), f y ^ 2
  have b := quad_nonneg H.2.2.2.2.1 x
  --> b : 0 ≤ quad nF (fun p q => 14 * bLa p q + 4 * bH 0 p q + bH 1 p q + 2 * bH 2 p q - 7 * if p < nM ∧ q < nM then hT p q else 0) x
  simp only [quad_sub,quad_add,quad_mul,quad_pad H.1.2.1] at b
  --> b : 0 ≤ 14 * quad nF bLa x + 4 * quad nF (bH 0) x + quad nF (bH 1) x + 2 * quad nF (bH 2) x - 7 * quad nM hT x
  let T a := ∑ p ∈ range nF,x p*∑ i ∈ range nB,bk a p i*∫ y,ch i y*f y
  have e : 4*T 0+T 1+2*T 2=7*∑ p ∈ range nF,x p*∑ i ∈ range nB,vm nF (bLa p) bC i*∫ y,ch i y*f y := by
    simp only [T,mul_sum,← sum_add_distrib]
    --> ⊢ ∑ x_1 ∈ range nF, ∑ x_2 ∈ range nB, (4 * (x x_1 * (bk 0 x_1 x_2 * ∫ (y : Space), ch x_2 y * f y)) + x x_1 * (bk 1 x_1 x_2 * ∫ (y : Space), ch x_2 y * f y) + 2 * (x x_1 * (bk 2 x_1 x_2 * ∫ (y : Space), ch x_2 y * f y))) = ∑ x_1 ∈ range nF, ∑ i ∈ range nB, 7 * (x x_1 * (vm nF (bLa x_1) bC i * ∫ (y : Space), ch i y * f y))
    refine sum_congr rfl fun p hp => sum_congr rfl fun i _ => ?_
    --> p : ℕ;  hp : p ∈ range nF;  i : ℕ;  x✝ : i ∈ range nB
    --> ⊢ 4 * (x p * (bk 0 p i * ∫ (y : Space), ch i y * f y)) + x p * (bk 1 p i * ∫ (y : Space), ch i y * f y) + 2 * (x p * (bk 2 p i * ∫ (y : Space), ch i y * f y)) = 7 * (x p * (vm nF (bLa p) bC i * ∫ (y : Space), ch i y * f y))
    simp [bk,mem_range.1 hp,vm]; /-> ⊢ 4 * (x p * ((7 * ∑ q ∈ range nF, bLa p q * bC q i - brow (2 * nF + p) i - 2 * brow (3 * nF + p) i) / 4 * ∫ (y : Space), ch i y * f y)) + x p * (brow (2 * nF + p) i * ∫ (y : Space), ch i y * f y) + 2 * (x p * (brow (3 * nF + p) i * ∫ (y : Space), ch i y * f y)) = 7 * (x p * ((∑ q ∈ range nF, bLa p q * bC q i) * ∫ (y : Space), ch i y * f y)) -/ ring
  simp only [vm_dot,← lc_int H (bC _) hf,hx,T] at e
  --> e : ((4 * ∑ p ∈ range nF, x p * ∑ i ∈ range nB, bk 0 p i * ∫ (y : Space), ch i y * f y) + ∑ p ∈ range nF, x p * ∑ i ∈ range nB, bk 1 p i * ∫ (y : Space), ch i y * f y) + 2 * ∑ p ∈ range nF, x p * ∑ i ∈ range nB, bk 2 p i * ∫ (y : Space), ch i y * f y = 7 * ∑ x_1 ∈ range nF, x x_1 * ∑ x_2 ∈ range nF, bLa x_1 x_2 * x x_2
  have e2 : quad nF bLa x=∑ p ∈ range nF,x p*∑ q ∈ range nF,bLa p q*x q := by simp only [quad,mul_sum,mul_assoc]
  have e3 : 7*form₁ vn f f=4*form₁ (va 0) f f+form₁ (va 1) f f+2*form₁ (va 2) f f-7/2*∫ y,f y^2 := by
    have e y : vn y*f y^2=4/7*(va 0 y*f y^2)+1/7*(va 1 y*f y^2)+2/7*(va 2 y*f y^2)-1/2*f y^2 := by unfold vn va; /-> ⊢ -(4 / ‖y - nu 0‖ + 1 / ‖y - nu 1‖ + 2 / ‖y - nu 2‖) * f y ^ 2 = 4 / 7 * ((1 / 2 - 7 / ‖y - nu 0‖) * f y ^ 2) + 1 / 7 * ((1 / 2 - 7 / ‖y - nu 1‖) * f y ^ 2) + 2 / 7 * ((1 / 2 - 7 / ‖y - nu 2‖) * f y ^ 2) - 1 / 2 * f y ^ 2 -/ ring
    have := va_w
    --> this : ∀ (a : ℕ), Weight (va a)
    simp (disch := fun_prop) only [form₁_self vn_w hf,form₁_self (va_w _) hf,e,integral_add,integral_sub,integral_const_mul]; ring
  linarith [c 0 (by omega),c 1 (by omega),c 2 (by omega)]
end W
end
end

-- Module Foa
def Foa.Facts : Prop :=
  (((0 : ℝ) ≤ (Numerics.«dNa»)) ∧ ((0 : ℝ) ≤ (Numerics.«dXa»))) ∧
  (Numerics.psd ((Numerics.«nPa») + (1 : ℕ)) fun «i» «j» : ℕ => (Numerics.«dSa» «i» «j»)) ∧
  (Numerics.psd (Numerics.«nPa») fun «i» «j» : ℕ => (Numerics.«dTa» «i» «j»)) ∧
  (Numerics.psd (Numerics.«nQa») fun «i» «j» : ℕ => (Numerics.«dQa» «i» «j»)) ∧
  (Numerics.psd (Numerics.«nMa») fun «i» «j» : ℕ => (Numerics.«dCa» «i» «j»)) ∧
  (Numerics.psd (3 : ℕ) fun «i» «j» : ℕ => (Numerics.«dOa» «i» «j»)) ∧
  (Numerics.psd (3 : ℕ) fun «i» «j» : ℕ => (Numerics.«dUa» «i» «j»)) ∧
  (((3 : ℕ) ≤ (Numerics.«nMa»)) ∧ ((Numerics.«nMa») ≤ (Numerics.«nM»))) ∧
  True
section
noncomputable section
namespace Wa
open W
open QM Numerics Finset QM.SpinOrbitals
def s2 (n : ℕ) (f : ℕ → ℕ → ℝ) := ∑ p ∈ range n,∑ q ∈ range n,f p q
def s4 (f : ℕ → ℕ → ℕ → ℕ → ℝ) := ∑ p ∈ range nMa,∑ q ∈ range nMa,∑ r ∈ range nMa,∑ s ∈ range nMa,f p q r s
lemma s12 (f) : s4 f=s4 fun p q r s => f q p r s := sum_comm
lemma s23 (f) : s4 f=s4 fun p q r s => f p r q s := sum_congr rfl fun _ _ => sum_comm
lemma s34 (f) : s4 f=s4 fun p q r s => f p q s r := sum_congr rfl fun _ _ => sum_congr rfl fun _ _ => sum_comm
def coll (n : ℕ) (v : ℕ → ℕ → Fock) (k : ℕ) := ∑ p ∈ range n,∑ q ∈ range n,if ixa p q=k then v p q else 0
lemma coll_s (n v) (c : ℕ → ℝ) : ∑ k ∈ range n,c k • coll nMa v k=∑ p ∈ range nMa,∑ q ∈ range nMa,(if ixa p q<n then c (ixa p q) else 0) • v p q := by
  simp only [coll,smul_sum]; rw [sum_comm]; refine sum_congr rfl fun p _ => ?_; rw [sum_comm]; /-> p : ℕ;  x✝ : p ∈ range nMa  ⊢ (∑ y ∈ range nMa, ∑ x ∈ range n, c x • if ixa p y = x then v p y else 0) = … -/ simp
lemma coll_i (n v) (w : ℕ → Fock) : ∑ k ∈ range n,inner ℝ (coll nMa v k) (w k)=s2 nMa fun p q => if ixa p q<n then inner ℝ (v p q) (w (ixa p q)) else 0 := by
  simp only [coll,sum_inner]; rw [sum_comm]; refine sum_congr rfl fun p _ => ?_; rw [sum_comm]
  --> p : ℕ;  x✝ : p ∈ range nMa
  --> ⊢ ∑ y ∈ range nMa, ∑ x ∈ range n, inner ℝ (if ixa p y = x then v p y else 0) (w x) = ∑ q ∈ range nMa, (fun p q => …) p q
  have e (P : Prop) [Decidable P] (a b : Fock) : inner ℝ (if P then a else 0) b=if P then inner ℝ a b else 0 := by split <;> simp
  simp [e]
lemma coll_4 (n v) (D : ℕ → ℕ → ℝ) : ∑ i ∈ range n,∑ j ∈ range n,D i j*inner ℝ (coll nMa v i) (coll nMa v j)=s4 fun p q r s => (if ixa p q<n ∧ ixa r s<n then D (ixa p q) (ixa r s) else 0)*inner ℝ (v p q) (v r s) := by
  conv_lhs => simp only [← real_inner_smul_right,← inner_sum,coll_s,coll_i]
  --> ⊢ (s2 nMa fun p q => if ixa p q < n then inner ℝ (v p q) (∑ p_1 ∈ range nMa, ∑ q_1 ∈ range nMa, (if ixa p_1 q_1 < n then D (ixa p q) (ixa p_1 q_1) else 0) • v p_1 q_1) else 0) = …
  refine sum_congr rfl fun p _ => sum_congr rfl fun q _ => ?_
  --> p : ℕ;  x✝¹ : p ∈ range nMa;  q : ℕ;  x✝ : q ∈ range nMa
  --> ⊢ (fun p q => …) p q = ∑ r ∈ range nMa, ∑ s ∈ range nMa, (fun p q r s => …) p q r s
  simp only [inner_sum,real_inner_smul_right]
  --> ⊢ (if ixa p q < n then ∑ x ∈ range nMa, ∑ x_1 ∈ range nMa, (if ixa x x_1 < n then D (ixa p q) (ixa x x_1) else 0) * inner ℝ (v p q) (v x x_1) else 0) = ∑ x ∈ range nMa, ∑ x_1 ∈ range nMa, (if ixa p q < n ∧ ixa x x_1 < n then D (ixa p q) (ixa x x_1) else 0) * inner ℝ (v p q) (v x x_1)
  by_cases h : ixa p q<n <;> simp [h]
lemma pos4 {n D} (h : psd n D) (v : ℕ → ℕ → Fock) : 0 ≤ s4 fun p q r s => (if ixa p q<n ∧ ixa r s<n then D (ixa p q) (ixa r s) else 0)*inner ℝ (v p q) (v r s) := coll_4 n v D ▸ Fock.sum_inner_nonneg h _
variable (m : SpinOrbitals (·%2) (spinCount 6 3))
def md (s : Fin 2) (p : ℕ) := 2*p+s.val
lemma md_d (s t p q) : δ (md s p) (md t q)=if s=t then δ p q else 0 := by
  unfold δ md; grind
lemma md_s (s p) : md s p%2=s.val := by unfold md; omega
def ga (p q) := ∑ s,m.γ (md s p) (md s q)
def GA (p q r s) := ∑ a,∑ b,m.Γ (md a p) (md b q) (md a r) (md b s)
lemma ga_c (p q) : ga m p q=ga m q p := sum_congr rfl fun _ _ => m.γ_comm ..
lemma GA_c (p q r s) : GA m p q r s=GA m r s p q := sum_congr rfl fun _ _ => sum_congr rfl fun _ _ => m.Γ_comm ..
lemma GA_s (p q r s) : GA m p q r s=GA m q p s r := by
  unfold GA; rw [sum_comm]; congr! 2; /-> x✝¹ : Fin 2;  a✝¹ : x✝¹ ∈ univ;  x✝ : Fin 2;  a✝ : x✝ ∈ univ  ⊢ m.Γ (md x✝ p) (md x✝¹ q) (md x✝ r) (md x✝¹ s) = m.Γ (md x✝¹ q) (md x✝ p) (md x✝¹ s) (md x✝ r) -/ rw [m.Γ_swap_left,m.Γ_swap_right,neg_neg]
def ex (a b q p) := m.c (md a q) (m.a (md b p) m.Ψ)
def Ex (q p) := ex m 0 0 q p+ex m 1 1 q p
lemma Ex_i (q p s r) : inner ℝ (Ex m q p) (Ex m s r)=δ q s*ga m p r+GA m p s q r := by
  simp [Ex,ex,inner_add_left,inner_add_right,m.G,md_d,ga,GA]
  have e a b := m.Γ_swap_right (md a p) (md b s) (md a q) (md b r)
  --> e : ∀ (a b : Fin 2), m.Γ (md a p) (md b s) (md a q) (md b r) = -m.Γ (md a p) (md b s) (md b r) (md a q)
  --> ⊢ (long)
  linarith [e 0 0,e 0 1,e 1 0,e 1 1]
lemma Ex_1 (q p) : inner ℝ (Ex m q p) m.Ψ=ga m q p := by
  rw [ga_c]; /-> ⊢ inner ℝ (Ex m q p) m.Ψ = ga m p q -/ simp [Ex,ex,inner_add_left,m.adjoint,ga,γ]
lemma con (g : ℕ → ℕ → ℕ → ℕ → ℝ) (y : ℕ → ℕ → ℝ) : (s4 fun q p s r => g q p s r*(δ q s*y p r))=s2 nMa fun p r => (∑ j ∈ range nMa,g j p j r)*y p r := by
  rw [s12,s34,s23]; /-> ⊢ (s4 fun p q r s => g r p s q * (δ r s * y p q)) = s2 nMa fun p r => (∑ j ∈ range nMa, g j p j r) * y p r -/ simp +contextual only [s4,s2,δ,ite_mul,mul_ite,one_mul,zero_mul,mul_zero,sum_ite_eq,if_true,sum_mul]
lemma singlet (h : psd (nPa+1) dSa) : 0 ≤ dSa nPa nPa+s2 nMa (fun p q => gLa p q*ga m p q)+s2 nMa (fun p r => (∑ j ∈ range nMa,gSa j p j r)*ga m p r)+s4 fun p q r s => gSa r p q s*GA m p q r s := by
  let v k := if k=nPa then m.Ψ else coll nMa (Ex m) k
  have v1 : v nPa=m.Ψ := if_pos rfl
  have v2 k (h : k ∈ range nPa) : v k=coll nMa (Ex m) k := if_neg (mem_range.1 h).ne
  have a := Fock.sum_inner_nonneg h v
  --> a : 0 ≤ ∑ i ∈ range (nPa + 1), ∑ j ∈ range (nPa + 1), dSa i j * inner ℝ (v i) (v j)
  simp +contextual only [sum_range_succ,sum_add_distrib,v1,v2,m.normal,coll_4,Ex_i,← gSa.eq_1,real_inner_comm (coll _ _ _) m.Ψ] at a
  --> a : 0 ≤ (s4 fun p q r s => gSa p q r s * (δ p r * ga m q s + GA m q r p s)) + ∑ x ∈ range nPa, dSa nPa x * inner ℝ (coll nMa (Ex m) x) m.Ψ + (∑ x ∈ range nPa, dSa x nPa * inner ℝ (coll nMa (Ex m) x) m.Ψ + dSa nPa nPa * 1)
  have b := congrArg (inner ℝ · m.Ψ) (coll_s nPa (Ex m) fun k => dSa k nPa+dSa nPa k)
  --> b : inner ℝ (∑ k ∈ range nPa, (dSa k nPa + dSa nPa k) • coll nMa (Ex m) k) m.Ψ = inner ℝ (∑ p ∈ range nMa, ∑ q ∈ range nMa, (if ixa p q < nPa then dSa (ixa p q) nPa + dSa nPa (ixa p q) else 0) • Ex m p q) m.Ψ
  simp only [sum_inner,real_inner_smul_left,Ex_1,← gLa.eq_1,add_mul,sum_add_distrib] at b
  --> b : ∑ x ∈ range nPa, dSa x nPa * inner ℝ (coll nMa (Ex m) x) m.Ψ + ∑ x ∈ range nPa, dSa nPa x * inner ℝ (coll nMa (Ex m) x) m.Ψ = ∑ x ∈ range nMa, ∑ x_1 ∈ range nMa, gLa x x_1 * ga m x x_1
  rw [← con,s23 (fun p q r s => gSa r p q s*_),s12 (fun p q r s => gSa q p r s*_)]
  --> ⊢ 0 ≤ (… + s4 fun q p s r => gSa q p s r * (δ q s * ga m p r)) + s4 fun p q r s => gSa p q r s * GA m q r p s
  simp only [s4,s2,mul_add,sum_add_distrib] at a ⊢; linarith
lemma triplet (h : psd nPa dTa) : 0 ≤ 3*s2 nMa (fun p r => (∑ j ∈ range nMa,gTa j p j r)*ga m p r)-s4 (fun p q r s => gTa r p q s*GA m p q r s)-2*s4 fun p q r s => gTa s p q r*GA m p q r s := by
  have a := add_nonneg (pos4 h fun q p => ex m 0 0 q p-ex m 1 1 q p) (mul_nonneg zero_le_two (add_nonneg (pos4 h (ex m 0 1)) (pos4 h (ex m 1 0))))
  have b : s4 (fun p q r s => gTa r p q s*GA m p q r s)=s4 fun r p q s => gTa r p q s*GA m p q r s := by rw [s23,s12]
  have c : s4 (fun p q r s => gTa s p q r*GA m p q r s)=s4 fun s p q r => gTa s p q r*GA m p q r s := by rw [s34,s23,s12]
  rw [← con,b,c]; refine a.trans_eq ?_
  simp only [← gTa.eq_1,s4,mul_sum,← sum_add_distrib,← sum_sub_distrib]
  refine sum_congr rfl fun q _ => sum_congr rfl fun p _ => sum_congr rfl fun s _ => sum_congr rfl fun r _ => ?_
  --> q : ℕ;  x✝³ : q ∈ range nMa;  p : ℕ;  x✝² : p ∈ range nMa;  s : ℕ;  x✝¹ : s ∈ range nMa;  r : ℕ
  --> x✝ : r ∈ range nMa
  --> ⊢ gTa q p s r * inner ℝ (ex m 0 0 q p - ex m 1 1 q p) (ex m 0 0 s r - ex m 1 1 s r) + 2 * (gTa q p s r * inner ℝ (ex m 0 1 q p) (ex m 0 1 s r) + gTa q p s r * inner ℝ (ex m 1 0 q p) (ex m 1 0 s r)) = 3 * (gTa q p s r * (δ q s * ga m p r)) - gTa q p s r * GA m p s q r - 2 * (gTa q p s r * GA m p s r q)
  have e a b := m.Γ_swap_right (md a p) (md b s) (md a q) (md b r)
  --> e : ∀ (a b : Fin 2), m.Γ (md a p) (md b s) (md a q) (md b r) = -m.Γ (md a p) (md b s) (md b r) (md a q)
  simp [ex,inner_sub_left,inner_sub_right,m.G,md_d,ga,GA]
  rw [e 0 0,e 0 1,e 1 0,e 1 1]; ring
lemma holes (h : psd nQa dQa) : 0 ≤ s2 nMa (fun p q => 4*gQa p q p q-2*gQa p q q p)
  -2*s2 nMa (fun p r => (∑ j ∈ range nMa,gQa j p j r)*ga m p r)-2*s2 nMa (fun p r => (∑ j ∈ range nMa,gQa p j r j)*ga m p r)
  +s2 nMa (fun p r => (∑ j ∈ range nMa,gQa j p r j)*ga m p r)+s2 nMa (fun p r => (∑ j ∈ range nMa,gQa p j j r)*ga m p r)+s4 fun p q r s => gQa p q r s*GA m p q r s := by
  have a a b := pos4 h fun p q => m.c (md a p) (m.c (md b q) m.Ψ)
  --> a : ∀ (a b : Fin 2), 0 ≤ s4 fun p q r s => (if ixa p q < nQa ∧ ixa r s < nQa then dQa (ixa p q) (ixa r s) else 0) * inner ℝ ((m.c (md a p)) ((m.c (md b q)) m.Ψ)) ((m.c (md a r)) ((m.c (md b s)) m.Ψ))
  have b := con (fun j p k r => gQa p j r k) (ga m); rw [s12,s34] at b
  --> b : (s4 fun p q r s => gQa p q r s * (δ q s * ga m p r)) = s2 nMa fun p r => (∑ j ∈ range nMa, gQa p j r j) * ga m p r
  have c := con (fun j p k r => gQa j p r k) (ga m); rw [s34] at c
  --> c : (s4 fun p q r s => gQa p q r s * (δ p s * ga m q r)) = s2 nMa fun p r => (∑ j ∈ range nMa, gQa j p r j) * ga m p r
  have d := con (fun j p k r => gQa p j k r) (ga m); rw [s12] at d
  --> d : (s4 fun p q r s => gQa p q r s * (δ q r * ga m p s)) = s2 nMa fun p r => (∑ j ∈ range nMa, gQa p j j r) * ga m p r
  have e : s2 nMa (fun p q => 4*gQa p q p q-2*gQa p q q p)=s4 fun p q r s => δ q s*(δ p r*(4*gQa p q r s))-δ p s*(δ q r*(2*gQa p q r s)) := by
    refine sum_congr rfl fun p hp => sum_congr rfl fun q hq => ?_
    --> p : ℕ;  hp : p ∈ range nMa;  q : ℕ;  hq : q ∈ range nMa
    --> ⊢ (fun p q => 4 * gQa p q p q - 2 * gQa p q q p) p q = ∑ r ∈ range nMa, ∑ s ∈ range nMa, (fun p q r s => …) p q r s
    simp only [sum_sub_distrib,δ,ite_mul,one_mul,zero_mul,sum_ite_eq,hp,hq,if_true]
  rw [← con gQa,← b,← c,← d,e]
  --> ⊢ 0 ≤ (((((s4 fun p q r s => δ q s * (δ p r * (4 * gQa p q r s)) - δ p s * (δ q r * (2 * gQa p q r s))) - 2 * s4 fun q p s r => gQa q p s r * (δ q s * ga m p r)) - 2 * s4 fun p q r s => gQa p q r s * (δ q s * ga m p r)) + s4 fun p q r s => gQa p q r s * (δ p s * ga m q r)) + s4 fun p q r s => gQa p q r s * (δ q r * ga m p s)) + …
  refine (add_nonneg (add_nonneg (a 0 0) (a 0 1)) (add_nonneg (a 1 0) (a 1 1))).trans_eq ?_
  simp only [← gQa.eq_1,s4,mul_sum,← sum_add_distrib,← sum_sub_distrib]
  refine sum_congr rfl fun p _ => sum_congr rfl fun q _ => sum_congr rfl fun r _ => sum_congr rfl fun s _ => ?_
  --> p : ℕ;  x✝³ : p ∈ range nMa;  q : ℕ;  x✝² : q ∈ range nMa;  r : ℕ;  x✝¹ : r ∈ range nMa;  s : ℕ
  --> x✝ : s ∈ range nMa  ⊢ (long)
  rw [GA_c,ga_c m p,ga_c m p,ga_c m q,ga_c m q]
  simp [m.Q,md_d,ga,GA]; ring
def trc (n) := ∑ r ∈ range n,ga m r r
def Oq (n p q) := 5*ga m p q-∑ r ∈ range n,GA m p r q r
def outs (n) (u v : Fock) := ∑ s : Fin 2,(inner ℝ u (m.total s v)-∑ r ∈ range n,inner ℝ (m.a (md s r) u) (m.a (md s r) v))
lemma outs_p (n k) (v : ℕ → Fock) : psd k fun i j => outs m n (v i) (v j) := by
  have a (s : Fin 2) := m.psd_outside (s:=s) (I:=(range n).image (md s)) (by simp [md_s]) k v
  --> a : ∀ (s : Fin 2), psd k fun i j => inner ℝ (v i) ((m.total ↑s) (v j)) - ∑ r ∈ image (md s) (range n), inner ℝ ((m.a r) (v i)) ((m.a r) (v j))
  have i s : Set.InjOn (md s) (range n : Finset ℕ) := fun a _ b _ h => by unfold md at h; /-> s : Fin 2;  a : ℕ;  x✝¹ : a ∈ ↑(range n);  b : ℕ;  x✝ : b ∈ ↑(range n);  h : 2 * a + ↑s = 2 * b + ↑s  ⊢ a = b -/ omega
  simp only [sum_image (i _)] at a
  --> a : ∀ (s : Fin 2), psd k fun i j => inner ℝ (v i) ((m.total ↑s) (v j)) - ∑ x ∈ range n, inner ℝ ((m.a (md s x)) (v i)) ((m.a (md s x)) (v j))
  simp only [outs,Fin.sum_univ_two]; /-> ⊢ psd k fun i j => inner ℝ (v i) ((m.total ↑0) (v j)) - ∑ r ∈ range n, inner ℝ ((m.a (md 0 r)) (v i)) ((m.a (md 0 r)) (v j)) + (inner ℝ (v i) ((m.total ↑1) (v j)) - ∑ r ∈ range n, inner ℝ ((m.a (md 1 r)) (v i)) ((m.a (md 1 r)) (v j))) -/ exact psd_add (a 0) (a 1)
lemma d01 : δ 0 0=1 ∧ δ 1 1=1 ∧ δ 0 1=0 ∧ δ 1 0=0 := by simp [δ]
lemma Oq_c (n p q) : Oq m n p q=Oq m n q p := by unfold Oq; rw [ga_c]; congr! 2; /-> a✝ : x✝ ∈ range n  ⊢ GA m p x✝ q x✝ = GA m q x✝ p x✝ -/ exact GA_c ..
lemma Oq_p (n k) : psd k (Oq m n) := by
  refine psd_congr (psd_add (outs_p m n k fun p => m.a (md 0 p) m.Ψ) (outs_p m n k fun p => m.a (md 1 p) m.Ψ)) fun p _ q _ => ?_
  --> p : ℕ;  x✝¹ : p < k;  q : ℕ;  x✝ : q < k
  --> ⊢ outs m n ((m.a (md 0 p)) m.Ψ) ((m.a (md 0 q)) m.Ψ) + outs m n ((m.a (md 1 p)) m.Ψ) ((m.a (md 1 q)) m.Ψ) = Oq m n p q
  simp [outs,Oq,ga,GA,γ,Γ,m.total_a,m.total_Ψ,md_s,d01,spinCount,inner_sub_right,real_inner_smul_right,sum_add_distrib]; ring
lemma diag {n A} (h : psd n A) {i} (hi : i<n) : 0 ≤ A i i := by simpa [hi] using h fun j => if j=i then 1 else 0
lemma X_p : 0 ≤ 6-trc m nMa := by
  have := diag (outs_p m nMa 1 fun _ => m.Ψ) one_pos
  --> this : 0 ≤ outs m nMa m.Ψ m.Ψ
  simp only [outs,m.total_Ψ,real_inner_smul_right,m.normal,← γ.eq_1] at this
  --> this : 0 ≤ ∑ x, (↑(spinCount 6 3 ↑x) * 1 - ∑ x_1 ∈ range nMa, m.γ (md x x_1) (md x x_1))
  simp [trc,ga,spinCount,sum_add_distrib] at this ⊢; /-> this : ∑ x ∈ range nMa, m.γ (md 0 x) (md 0 x) + ∑ x ∈ range nMa, m.γ (md 1 x) (md 1 x) ≤ 3 + 3  ⊢ ∑ x ∈ range nMa, m.γ (md 0 x) (md 0 x) + ∑ x ∈ range nMa, m.γ (md 1 x) (md 1 x) ≤ 6 -/ linarith
lemma U_p (h : 3 ≤ nMa) : psd 3 fun p q => 2*δ p q*(6-trc m nMa)-Oq m nMa p q := by
  have e r p q : inner ℝ (m.a r (m.c p m.Ψ)) (m.a r (m.c q m.Ψ))=δ r p*(δ r q-m.γ r q)-δ r q*m.γ p r+δ p q*m.γ r r-m.Γ p r q r := by
    have a : inner ℝ m.Ψ (m.c q (m.a r m.Ψ))=m.γ r q := by rw [real_inner_comm,m.adjoint]; /-> ⊢ inner ℝ ((m.a r) m.Ψ) ((m.a q) m.Ψ) = m.γ r q -/ rfl
    have b : inner ℝ (m.c p (m.a r m.Ψ)) m.Ψ=m.γ p r := by rw [m.adjoint,m.γ_comm]; /-> ⊢ inner ℝ ((m.a r) m.Ψ) ((m.a p) m.Ψ) = m.γ r p -/ rfl
    simp only [m.ac,inner_sub_left,inner_sub_right,real_inner_smul_left,real_inner_smul_right,m.normal,m.G,a,b]
    --> ⊢ δ r q * (δ r p * 1) - δ r q * m.γ p r - (δ r p * m.γ r q - (δ p q * m.γ r r - m.Γ r q r p)) = …
    rw [m.Γ_comm,m.Γ_swap_left,m.Γ_swap_right]; /-> ⊢ … - (δ r p * m.γ r q - (δ p q * m.γ r r - - -m.Γ p r q r)) = … -/ ring
  refine psd_congr (psd_add (outs_p m nMa 3 fun p => m.c (md 0 p) m.Ψ) (outs_p m nMa 3 fun p => m.c (md 1 p) m.Ψ)) fun p hp q hq => ?_
  --> p : ℕ;  hp : p < 3;  q : ℕ;  hq : q < 3
  --> ⊢ outs m nMa ((m.c (md 0 p)) m.Ψ) ((m.c (md 0 q)) m.Ψ) + outs m nMa ((m.c (md 1 p)) m.Ψ) ((m.c (md 1 q)) m.Ψ) = …
  have c p q : inner ℝ (m.c p m.Ψ) (m.c q m.Ψ)=δ p q-m.γ p q := by rw [m.inner_c,m.normal,mul_one,m.γ_comm]; /-> ⊢ δ p q - inner ℝ ((m.a q) m.Ψ) ((m.a p) m.Ψ) = δ p q - m.γ q p -/ rfl
  have d p (hp : p<3) (f : ℕ → ℝ) : ∑ r ∈ range nMa,δ r p*f r=f p := by simp [δ,hp.trans_le h]
  simp [outs,e,m.total_c,m.total_Ψ,md_s,md_d,d01,spinCount,inner_add_right,real_inner_smul_right,c,sum_add_distrib,d p hp,d q hq,Oq,trc,ga,GA,← mul_sum]; ring
def Nm (I : Finset ℕ) (k : ℝ) (u : Fock) := ∑ r ∈ I,m.c r (m.a r u)-k • u
lemma Nm_p (I : Finset ℕ) : ∀ (k : ℤ) u,0 ≤ inner ℝ (Nm m I k u) (Nm m I (k+1) u) := by
  induction I using Finset.induction_on with
  | empty =>
    --> ⊢ ∀ (k : ℤ) (u : Fock), 0 ≤ inner ℝ (Nm m ∅ (↑k) u) (Nm m ∅ (↑k + 1) u)
    intro k u
    --> k : ℤ;  u : Fock
    have : (0:ℝ) ≤ k*(k+1) := by exact_mod_cast (by rcases le_or_gt 0 k with h|h <;> nlinarith : 0 ≤ k*(k+1))
    simp only [Nm,sum_empty,zero_sub,inner_neg_neg,real_inner_smul_left,real_inner_smul_right]
    --> ⊢ 0 ≤ (↑k + 1) * (↑k * inner ℝ u u)
    linarith [mul_nonneg this (real_inner_self_nonneg (x:=u))]
  | insert p I hp ih =>
    --> p : ℕ;  hp : p ∉ I;  ih : ∀ (k : ℤ) (u : Fock), 0 ≤ inner ℝ (Nm m I (↑k) u) (Nm m I (↑k + 1) u)
    --> ⊢ ∀ (k : ℤ) (u : Fock), 0 ≤ inner ℝ (Nm m (insert p I) (↑k) u) (Nm m (insert p I) (↑k + 1) u)
    intro k u
    --> k : ℤ;  u : Fock
    have ne r (h : r ∈ I) : δ p r=0 ∧ δ r p=0 := by unfold δ; /-> ⊢ (if p = r then 1 else 0) = 0 ∧ (if r = p then 1 else 0) = 0 -/ grind
    have z {v : Fock} (h : v= -v) : v=0 := by
      have : (2:ℝ) • v=0 := by rw [two_smul]; /-> ⊢ v + v = 0 -/ exact eq_neg_iff_add_eq_zero.1 h
      simpa using this
    have dd : δ p p=1 := if_pos rfl
    have a (k : ℝ) : m.a p (Nm m (insert p I) k u)=Nm m I (k-1) (m.a p u) := by
      have e r (h : r ∈ I) : m.a p (m.c r (m.a r u))=m.c r (m.a r (m.a p u)) := by rw [m.ac,(ne r h).1,m.aa p]; /-> ⊢ 0 • (m.a r) u - (m.c r) (-(m.a r) ((m.a p) u)) = (m.c r) ((m.a r) ((m.a p) u)) -/ simp
      simp only [Nm,sum_insert hp,map_sub,map_add,map_sum,map_smul]
      --> ⊢ (m.a p) ((m.c p) ((m.a p) u)) + ∑ x ∈ I, (m.a p) ((m.c x) ((m.a x) u)) - k • (m.a p) u = ∑ r ∈ I, (m.c r) ((m.a r) ((m.a p) u)) - (k - 1) • (m.a p) u
      rw [sum_congr rfl e,m.ac,z (m.aa p p u),dd,map_zero]; /-> ⊢ 1 • (m.a p) u - 0 + ∑ x ∈ I, (m.c x) ((m.a x) ((m.a p) u)) - k • (m.a p) u = … -/ module
    have c (k : ℝ) : m.c p (Nm m (insert p I) k u)=Nm m I k (m.c p u) := by
      have e r (h : r ∈ I) : m.c p (m.c r (m.a r u))=m.c r (m.a r (m.c p u)) := by rw [m.ac,(ne r h).2,m.cc p]; /-> ⊢ -(m.c r) ((m.c p) ((m.a r) u)) = (m.c r) (0 • u - (m.c p) ((m.a r) u)) -/ simp
      simp only [Nm,sum_insert hp,map_sub,map_add,map_sum,map_smul]
      --> ⊢ (m.c p) ((m.c p) ((m.a p) u)) + ∑ x ∈ I, (m.c p) ((m.c x) ((m.a x) u)) - k • (m.c p) u = ∑ r ∈ I, (m.c r) ((m.a r) ((m.c p) u)) - k • (m.c p) u
      rw [sum_congr rfl e,z (m.cc p p _),zero_add]
    have e := m.inner_c p p (Nm m (insert p I) k u) (Nm m (insert p I) (k+1) u)
    --> e : inner ℝ ((m.c p) (Nm m (insert p I) (↑k) u)) ((m.c p) (Nm m (insert p I) (↑k + 1) u)) = δ p p * inner ℝ (Nm m (insert p I) (↑k) u) (Nm m (insert p I) (↑k + 1) u) - inner ℝ ((m.a p) (Nm m (insert p I) (↑k) u)) ((m.a p) (Nm m (insert p I) (↑k + 1) u))
    have f := ih (k-1) (m.a p u)
    --> f : 0 ≤ inner ℝ (Nm m I (↑(k - 1)) ((m.a p) u)) (Nm m I (↑(k - 1) + 1) ((m.a p) u))
    simp only [a,c,dd,add_sub_cancel_right,Int.cast_sub,Int.cast_one,sub_add_cancel] at e f
    --> e : inner ℝ (Nm m I (↑k) ((m.c p) u)) (Nm m I (↑k + 1) ((m.c p) u)) = 1 * … - inner ℝ (Nm m I (↑k - 1) ((m.a p) u)) (Nm m I (↑k) ((m.a p) u))
    --> f : 0 ≤ inner ℝ (Nm m I (↑k - 1) ((m.a p) u)) (Nm m I (↑k) ((m.a p) u))
    linarith [ih k (m.c p u)]
lemma sum_md {E : Type*} [AddCommMonoid E] (n) (f : ℕ → E) : ∑ r ∈ range (2*n),f r=∑ r ∈ range n,(f (md 0 r)+f (md 1 r)) := by
  induction n with
  --> ⊢ ∑ r ∈ range (2 * 0), f r = ∑ r ∈ range 0, (f (md 0 r) + f (md 1 r))
  | zero => simp
  --> ih : ∑ r ∈ range (2 * n), f r = ∑ r ∈ range n, (f (md 0 r) + f (md 1 r))
  --> ⊢ ∑ r ∈ range (2 * (n + 1)), f r = ∑ r ∈ range (n + 1), (f (md 0 r) + f (md 1 r))
  | succ n ih => rw [Nat.mul_succ,sum_range_succ,sum_range_succ,ih,sum_range_succ,add_assoc]; /-> ⊢ ∑ r ∈ range n, (f (md 0 r) + f (md 1 r)) + (f (2 * n) + f (2 * n + 1)) = ∑ x ∈ range n, (f (md 0 x) + f (md 1 x)) + (f (md 0 n) + f (md 1 n)) -/ rfl
lemma N_p (h : 3 ≤ nMa) : 0 ≤ 5*(6-trc m nMa)-∑ p ∈ range 3,Oq m nMa p p := by
  have a := Nm_p m (range (2*nMa)) 5 m.Ψ
  --> a : 0 ≤ inner ℝ (Nm m (range (2 * nMa)) (↑5) m.Ψ) (Nm m (range (2 * nMa)) (↑5 + 1) m.Ψ)
  have e k : Nm m (range (2*nMa)) k m.Ψ=∑ r ∈ range nMa,Ex m r r-k • m.Ψ := by rw [Nm,sum_md]; /-> ⊢ ∑ r ∈ range nMa, ((m.c (md 0 r)) ((m.a (md 0 r)) m.Ψ) + (m.c (md 1 r)) ((m.a (md 1 r)) m.Ψ)) - k • m.Ψ = ∑ r ∈ range nMa, Ex m r r - k • m.Ψ -/ rfl
  have f : inner ℝ (∑ r ∈ range nMa,Ex m r r) (∑ r ∈ range nMa,Ex m r r)=trc m nMa+∑ p ∈ range nMa,∑ q ∈ range nMa,GA m p q p q := by
    rw [sum_inner]; /-> ⊢ ∑ i ∈ range nMa, inner ℝ (Ex m i i) (∑ r ∈ range nMa, Ex m r r) = … -/ simp +contextual only [inner_sum,Ex_i,sum_add_distrib,δ,ite_mul,one_mul,zero_mul,sum_ite_eq,if_true,trc]
  have g : inner ℝ (∑ r ∈ range nMa,Ex m r r) m.Ψ=trc m nMa := by simp only [sum_inner,Ex_1,trc]
  simp only [e,inner_sub_left,inner_sub_right,real_inner_smul_left,real_inner_smul_right,f,g,(real_inner_comm _ _).trans g,m.normal] at a
  --> a : 0 ≤ trc m nMa + ∑ p ∈ range nMa, ∑ q ∈ range nMa, GA m p q p q - ↑5 * trc m nMa - ((↑5 + 1) * trc m nMa - (↑5 + 1) * (↑5 * 1))
  have b : ∑ p ∈ range 3,Oq m nMa p p ≤ ∑ p ∈ range nMa,Oq m nMa p p := sum_le_sum_of_subset_of_nonneg (range_mono h) fun p hp _ => diag (Oq_p m nMa nMa) (mem_range.1 hp)
  simp only [Oq,sum_sub_distrib,← mul_sum,trc] at a b ⊢; push_cast at a; /-> b : 5 * ∑ i ∈ range 3, ga m i i - ∑ x ∈ range 3, ∑ r ∈ range nMa, GA m x r x r ≤ 5 * ∑ i ∈ range nMa, ga m i i - ∑ x ∈ range nMa, ∑ r ∈ range nMa, GA m x r x r;  a : 0 ≤ ∑ r ∈ range nMa, ga m r r + … - 5 * ∑ r ∈ range nMa, ga m r r - ((5 + 1) * ∑ r ∈ range nMa, ga m r r - (5 + 1) * (5 * 1))  ⊢ 0 ≤ 5 * (6 - ∑ r ∈ range nMa, ga m r r) - (5 * ∑ r ∈ range 3, ga m r r - ∑ x ∈ range 3, ∑ r ∈ range nMa, GA m x r x r) -/ linarith
lemma Oq_s {n} (h : n ≤ nMa) (D : ℕ → ℕ → ℝ) : s2 nMa (fun p q => D p q*Oq m n p q)=5*s2 nMa (fun p q => D p q*ga m p q)-s4 fun p q r s => (if q=s then (if q<n then D p r else 0) else 0)*GA m p q r s := by
  rw [s23]
  --> ⊢ … = … - s4 fun p q r s => (if r = s then if r < n then D p q else 0 else 0) * GA m p r q s
  simp +contextual only [s4,s2,ite_mul,zero_mul,sum_ite_eq,if_true,sum_lt h,Oq,mul_sub,sum_sub_distrib,mul_sum,mul_left_comm (5:ℝ)]
lemma sdp (H : Foa.Facts) (h : 3 ≤ nMa) : -g0a ≤ s2 nMa (fun p q => gAa p q*ga m p q)+s4 fun p q r s => gYa p q r s*GA m p q r s := by
  obtain ⟨⟨hN,hX⟩,hS,hT,hQ,hC,hO,hU,hA,-⟩ := H
  --> hN : 0 ≤ dNa;  hX : 0 ≤ dXa;  hS : psd (nPa + 1) fun i j => dSa i j;  hT : psd nPa fun i j => dTa i j
  --> hQ : psd nQa fun i j => dQa i j;  hC : psd nMa fun i j => dCa i j;  hO : psd 3 fun i j => dOa i j
  --> hU : psd 3 fun i j => dUa i j;  hA : 3 ≤ nMa ∧ nMa ≤ nM
  have a1 := singlet m hS; have a2 := triplet m hT; have a3 := holes m hQ
  --> a1 : 0 ≤ ((dSa nPa nPa + s2 nMa fun p q => gLa p q * ga m p q) + s2 nMa fun p r => (∑ j ∈ range nMa, gSa j p j r) * ga m p r) + s4 fun p q r s => gSa r p q s * GA m p q r s
  --> a2 : 0 ≤ ((3 * s2 nMa fun p r => (∑ j ∈ range nMa, gTa j p j r) * ga m p r) - s4 fun p q r s => gTa r p q s * GA m p q r s) - 2 * s4 fun p q r s => gTa s p q r * GA m p q r s
  --> a3 : 0 ≤ (((((s2 nMa fun p q => 4 * gQa p q p q - 2 * gQa p q q p) - 2 * s2 nMa fun p r => (∑ j ∈ range nMa, gQa j p j r) * ga m p r) - 2 * s2 nMa fun p r => (∑ j ∈ range nMa, gQa p j r j) * ga m p r) + s2 nMa fun p r => (∑ j ∈ range nMa, gQa j p r j) * ga m p r) + s2 nMa fun p r => (∑ j ∈ range nMa, gQa p j j r) * ga m p r) + s4 fun p q r s => gQa p q r s * GA m p q r s
  have a4 := psd_trace hC (Oq_p m nMa nMa) fun _ _ _ _ => Oq_c ..
  --> a4 : 0 ≤ ∑ i ∈ range nMa, ∑ j ∈ range nMa, dCa i j * Oq m nMa i j
  have a5 := psd_trace hO (Oq_p m nMa 3) fun _ _ _ _ => Oq_c ..
  --> a5 : 0 ≤ ∑ i ∈ range 3, ∑ j ∈ range 3, dOa i j * Oq m nMa i j
  have a6 := psd_trace hU (U_p m h) fun p _ q _ => by rw [Oq_c,δ_comm]
  --> a6 : 0 ≤ ∑ i ∈ range 3, ∑ j ∈ range 3, dUa i j * (2 * δ i j * (6 - trc m nMa) - Oq m nMa i j)
  have z : 0 ≤ gXa*(6-trc m nMa)+s2 nMa fun p q => gZa p q*Oq m nMa p q := by
    have a7 := mul_nonneg hN (N_p m h)
    --> a7 : 0 ≤ dNa * (5 * (6 - trc m nMa) - ∑ p ∈ range 3, Oq m nMa p p)
    have a8 := mul_nonneg hX (X_p m)
    --> a8 : 0 ≤ dXa * (6 - trc m nMa)
    simp only [s2,gZa,gXa,ite_and,ite_mul,zero_mul,sum_ite_irrel,sum_const_zero,sum_lt h]
    --> ⊢ 0 ≤ (2 * ∑ i ∈ range 3, dUa i i + 5 * dNa + dXa) * (6 - trc m nMa) + ∑ i ∈ range 3, ∑ i_1 ∈ range 3, (dOa i i_1 - dUa i i_1 - if i = i_1 then dNa else 0) * Oq m nMa i i_1
    simp only [sum_range_succ,sum_range_zero,δ,Nat.reduceEqDiff,if_true,if_false,zero_ne_one,one_ne_zero] at a5 a6 a7 ⊢
    --> a5 : 0 ≤ 0 + (0 + dOa 0 0 * Oq m nMa 0 0 + dOa 0 1 * Oq m nMa 0 1 + dOa 0 2 * Oq m nMa 0 2) + (0 + dOa 1 0 * Oq m nMa 1 0 + dOa 1 1 * Oq m nMa 1 1 + dOa 1 2 * Oq m nMa 1 2) + (0 + dOa 2 0 * Oq m nMa 2 0 + dOa 2 1 * Oq m nMa 2 1 + dOa 2 2 * Oq m nMa 2 2)
    --> a7 : 0 ≤ dNa * (5 * (6 - trc m nMa) - (0 + Oq m nMa 0 0 + Oq m nMa 1 1 + Oq m nMa 2 2))  ⊢ (long)
    linarith
  have b1 := Oq_s m le_rfl dCa; have b2 := Oq_s m le_rfl gZa
  --> b1 : (s2 nMa fun p q => dCa p q * Oq m nMa p q) = (5 * s2 nMa fun p q => dCa p q * ga m p q) - s4 fun p q r s => (if q = s then if q < nMa then dCa p r else 0 else 0) * GA m p q r s
  --> b2 : (s2 nMa fun p q => gZa p q * Oq m nMa p q) = (5 * s2 nMa fun p q => gZa p q * ga m p q) - s4 fun p q r s => (if q = s then if q < nMa then gZa p r else 0 else 0) * GA m p q r s
  simp +contextual only [s4,← mem_range,if_true] at b2
  --> b2 : … = … - ∑ x ∈ range nMa, ∑ x_1 ∈ range nMa, ∑ x_2 ∈ range nMa, ∑ x_3 ∈ range nMa, (if x_1 = x_3 then gZa x x_2 else 0) * GA m x x_1 x_2 x_3
  have b3 : s2 nMa (fun p q => (if p=q then gXa else 0)*ga m p q)=gXa*trc m nMa := by
    simp +contextual only [s2,ite_mul,zero_mul,sum_ite_eq,if_true,trc,mul_sum]
  simp only [s2,s4,g0a,gAa,gYa,add_mul,sub_mul,sum_add_distrib,sum_sub_distrib,mul_assoc,← mul_sum] at a1 a2 a3 z b1 b2 b3 ⊢
  --> a1 : 0 ≤ dSa nPa nPa + ∑ x ∈ range nMa, ∑ x_1 ∈ range nMa, gLa x x_1 * ga m x x_1 + ∑ x ∈ range nMa, ∑ x_1 ∈ range nMa, (∑ j ∈ range nMa, gSa j x j x_1) * ga m x x_1 + ∑ x ∈ range nMa, ∑ x_1 ∈ range nMa, ∑ x_2 ∈ range nMa, ∑ x_3 ∈ range nMa, gSa x_2 x x_1 x_3 * GA m x x_1 x_2 x_3
  --> a2 : 0 ≤ 3 * ∑ x ∈ range nMa, ∑ x_1 ∈ range nMa, (∑ j ∈ range nMa, gTa j x j x_1) * ga m x x_1 - ∑ x ∈ range nMa, ∑ x_1 ∈ range nMa, ∑ x_2 ∈ range nMa, ∑ x_3 ∈ range nMa, gTa x_2 x x_1 x_3 * GA m x x_1 x_2 x_3 - 2 * ∑ x ∈ range nMa, ∑ x_1 ∈ range nMa, ∑ x_2 ∈ range nMa, ∑ x_3 ∈ range nMa, gTa x_3 x x_1 x_2 * GA m x x_1 x_2 x_3
  --> z : 0 ≤ gXa * (6 - trc m nMa) + ∑ x ∈ range nMa, ∑ x_1 ∈ range nMa, gZa x x_1 * Oq m nMa x x_1
  --> b1 : ∑ x ∈ range nMa, ∑ x_1 ∈ range nMa, dCa x x_1 * Oq m nMa x x_1 = 5 * ∑ x ∈ range nMa, ∑ x_1 ∈ range nMa, dCa x x_1 * ga m x x_1 - ∑ x ∈ range nMa, ∑ x_1 ∈ range nMa, ∑ x_2 ∈ range nMa, ∑ x_3 ∈ range nMa, (if x_1 = x_3 then if x_1 < nMa then dCa x x_2 else 0 else 0) * GA m x x_1 x_2 x_3
  --> b2 : ∑ x ∈ range nMa, ∑ x_1 ∈ range nMa, gZa x x_1 * Oq m nMa x x_1 = 5 * ∑ x ∈ range nMa, ∑ x_1 ∈ range nMa, gZa x x_1 * ga m x x_1 - …
  --> b3 : ∑ x ∈ range nMa, ∑ x_1 ∈ range nMa, (if x = x_1 then gXa else 0) * ga m x x_1 = gXa * trc m nMa
  --> ⊢ (long)
  linarith
end Wa
end
end

-- Module Fo
def Fo.Facts : Prop :=
  (((0 : ℝ) ≤ (Numerics.«dN»)) ∧ ((0 : ℝ) ≤ (Numerics.«dX»))) ∧
  (Numerics.psd ((Numerics.«nQ») + (1 : ℕ)) fun «i» «j» : ℕ => (Numerics.«dS» «i» «j»)) ∧
  (Numerics.psd (Numerics.«nQ») fun «i» «j» : ℕ => (Numerics.«dT» «i» «j»)) ∧
  (Numerics.psd (Numerics.«nQ») fun «i» «j» … (the rest restates the numerics in Lean)
section
noncomputable section
namespace W
open QM Numerics Finset QM.SpinOrbitals
def s2 (n : ℕ) (f : ℕ → ℕ → ℝ) := ∑ p ∈ range n,∑ q ∈ range n,f p q
def s4 (f : ℕ → ℕ → ℕ → ℕ → ℝ) := ∑ p ∈ range nM,∑ q ∈ range nM,∑ r ∈ range nM,∑ s ∈ range nM,f p q r s
lemma s12 (f) : s4 f=s4 fun p q r s => f q p r s := sum_comm
lemma s23 (f) : s4 f=s4 fun p q r s => f p r q s := sum_congr rfl fun _ _ => sum_comm
lemma s34 (f) : s4 f=s4 fun p q r s => f p q s r := sum_congr rfl fun _ _ => sum_congr rfl fun _ _ => sum_comm
def coll (n : ℕ) (v : ℕ → ℕ → Fock) (k : ℕ) := ∑ p ∈ range n,∑ q ∈ range n,if ix p q=k then v p q else 0
lemma coll_s (n v) (c : ℕ → ℝ) : ∑ k ∈ range n,c k • coll nM v k=∑ p ∈ range nM,∑ q ∈ range nM,(if ix p q<n then c (ix p q) else 0) • v p q := by
  simp only [coll,smul_sum]; rw [sum_comm]; refine sum_congr rfl fun p _ => ?_; rw [sum_comm]; /-> p : ℕ;  x✝ : p ∈ range nM  ⊢ (∑ y ∈ range nM, ∑ x ∈ range n, c x • if ix p y = x then v p y else 0) = … -/ simp
lemma coll_i (n v) (w : ℕ → Fock) : ∑ k ∈ range n,inner ℝ (coll nM v k) (w k)=s2 nM fun p q => if ix p q<n then inner ℝ (v p q) (w (ix p q)) else 0 := by
  simp only [coll,sum_inner]; rw [sum_comm]; refine sum_congr rfl fun p _ => ?_; rw [sum_comm]
  --> p : ℕ;  x✝ : p ∈ range nM
  --> ⊢ ∑ y ∈ range nM, ∑ x ∈ range n, inner ℝ (if ix p y = x then v p y else 0) (w x) = ∑ q ∈ range nM, (fun p q => …) p q
  have e (P : Prop) [Decidable P] (a b : Fock) : inner ℝ (if P then a else 0) b=if P then inner ℝ a b else 0 := by split <;> simp
  simp [e]
lemma coll_4 (n v) (D : ℕ → ℕ → ℝ) : ∑ i ∈ range n,∑ j ∈ range n,D i j*inner ℝ (coll nM v i) (coll nM v j)=s4 fun p q r s => (if ix p q<n ∧ ix r s<n then D (ix p q) (ix r s) else 0)*inner ℝ (v p q) (v r s) := by
  conv_lhs => simp only [← real_inner_smul_right,← inner_sum,coll_s,coll_i]
  --> ⊢ (s2 nM fun p q => if ix p q < n then inner ℝ (v p q) (∑ p_1 ∈ range nM, ∑ q_1 ∈ range nM, (if ix p_1 q_1 < n then D (ix p q) (ix p_1 q_1) else 0) • v p_1 q_1) else 0) = …
  refine sum_congr rfl fun p _ => sum_congr rfl fun q _ => ?_
  --> p : ℕ;  x✝¹ : p ∈ range nM;  q : ℕ;  x✝ : q ∈ range nM
  --> ⊢ (fun p q => …) p q = ∑ r ∈ range nM, ∑ s ∈ range nM, (fun p q r s => …) p q r s
  simp only [inner_sum,real_inner_smul_right]
  --> ⊢ (if ix p q < n then ∑ x ∈ range nM, ∑ x_1 ∈ range nM, (if ix x x_1 < n then D (ix p q) (ix x x_1) else 0) * inner ℝ (v p q) (v x x_1) else 0) = ∑ x ∈ range nM, ∑ x_1 ∈ range nM, (if ix p q < n ∧ ix x x_1 < n then D (ix p q) (ix x x_1) else 0) * inner ℝ (v p q) (v x x_1)
  by_cases h : ix p q<n <;> simp [h]
lemma pos4 {n D} (h : psd n D) (v : ℕ → ℕ → Fock) : 0 ≤ s4 fun p q r s => (if ix p q<n ∧ ix r s<n then D (ix p q) (ix r s) else 0)*inner ℝ (v p q) (v r s) := coll_4 n v D ▸ Fock.sum_inner_nonneg h _
variable (m : SpinOrbitals (·%2) (spinCount 6 3))
def md (s : Fin 2) (p : ℕ) := 2*p+s.val
lemma md_d (s t p q) : δ (md s p) (md t q)=if s=t then δ p q else 0 := by
  unfold δ md; grind
lemma md_s (s p) : md s p%2=s.val := by unfold md; omega
def ga (p q) := ∑ s,m.γ (md s p) (md s q)
def GA (p q r s) := ∑ a,∑ b,m.Γ (md a p) (md b q) (md a r) (md b s)
lemma ga_c (p q) : ga m p q=ga m q p := sum_congr rfl fun _ _ => m.γ_comm ..
lemma GA_c (p q r s) : GA m p q r s=GA m r s p q := sum_congr rfl fun _ _ => sum_congr rfl fun _ _ => m.Γ_comm ..
lemma GA_s (p q r s) : GA m p q r s=GA m q p s r := by
  unfold GA; rw [sum_comm]; congr! 2; rw [m.Γ_swap_left,m.Γ_swap_right,neg_neg]
def ex (a b q p) := m.c (md a q) (m.a (md b p) m.Ψ)
def Ex (q p) := ex m 0 0 q p+ex m 1 1 q p
lemma Ex_i (q p s r) : inner ℝ (Ex m q p) (Ex m s r)=δ q s*ga m p r+GA m p s q r := …  -- left out, as it's much like another proof
lemma Ex_1 (q p) : inner ℝ (Ex m q p) m.Ψ=ga m q p := by
  rw [ga_c]; simp [Ex,ex,inner_add_left,m.adjoint,ga,γ]
lemma con (g : ℕ → ℕ → ℕ → ℕ → ℝ) (y : ℕ → ℕ → ℝ) : (s4 fun q p s r => g q p s r*(δ q s*y p r))=s2 nM fun p r => (∑ j ∈ range nM,g j p j r)*y p r := by
  rw [s12,s34,s23]; /-> ⊢ (s4 fun p q r s => g r p s q * (δ r s * y p q)) = s2 nM fun p r => (∑ j ∈ range nM, g j p j r) * y p r -/ simp +contextual only [s4,s2,δ,ite_mul,mul_ite,one_mul,zero_mul,mul_zero,sum_ite_eq,if_true,sum_mul]
lemma singlet (h : psd (nQ+1) dS) : 0 ≤ dS nQ nQ+s2 nM (fun p q => gL p q*ga m p q)+s2 nM (fun p r => (∑ j ∈ range nM,gS j p j r)*ga m p r)+s4 fun p q r s => gS r p q s*GA m p q r s := by
  let v k := if k=nQ then m.Ψ else coll nM (Ex m) k
  have v1 : v nQ=m.Ψ := if_pos rfl
  have v2 k (h : k ∈ range nQ) : v k=coll nM (Ex m) k := if_neg (mem_range.1 h).ne
  have a := Fock.sum_inner_nonneg h v
  --> a : 0 ≤ ∑ i ∈ range (nQ + 1), ∑ j ∈ range (nQ + 1), dS i j * inner ℝ (v i) (v j)
  simp +contextual only [sum_range_succ,sum_add_distrib,v1,v2,m.normal,coll_4,Ex_i,← gS.eq_1,real_inner_comm (coll _ _ _) m.Ψ] at a
  --> a : 0 ≤ (s4 fun p q r s => gS p q r s * (δ p r * ga m q s + GA m q r p s)) + ∑ x ∈ range nQ, dS nQ x * inner ℝ (coll nM (Ex m) x) m.Ψ + (∑ x ∈ range nQ, dS x nQ * inner ℝ (coll nM (Ex m) x) m.Ψ + dS nQ nQ * 1)
  have b := congrArg (inner ℝ · m.Ψ) (coll_s nQ (Ex m) fun k => dS k nQ+dS nQ k)
  --> b : inner ℝ (∑ k ∈ range nQ, (dS k nQ + dS nQ k) • coll nM (Ex m) k) m.Ψ = inner ℝ (∑ p ∈ range nM, ∑ q ∈ range nM, (if ix p q < nQ then dS (ix p q) nQ + dS nQ (ix p q) else 0) • Ex m p q) m.Ψ
  simp only [sum_inner,real_inner_smul_left,Ex_1,← gL.eq_1,add_mul,sum_add_distrib] at b
  --> b : ∑ x ∈ range nQ, dS x nQ * inner ℝ (coll nM (Ex m) x) m.Ψ + ∑ x ∈ range nQ, dS nQ x * inner ℝ (coll nM (Ex m) x) m.Ψ = ∑ x ∈ range nM, ∑ x_1 ∈ range nM, gL x x_1 * ga m x x_1
  rw [← con,s23 (fun p q r s => gS r p q s*_),s12 (fun p q r s => gS q p r s*_)]
  --> ⊢ 0 ≤ (… + s4 fun q p s r => gS q p s r * (δ q s * ga m p r)) + s4 fun p q r s => gS p q r s * GA m q r p s
  simp only [s4,s2,mul_add,sum_add_distrib] at a ⊢; linarith
lemma triplet (h : psd nQ dT) : 0 ≤ 3*s2 nM (fun p r => (∑ j ∈ range nM,gT j p j r)*ga m p r)-s4 (fun p q r s => gT r p q s*GA m p q r s)-2*s4 fun p q r s => gT s p q r*GA m p q r s := by
  have a := add_nonneg (pos4 h fun q p => ex m 0 0 q p-ex m 1 1 q p) (mul_nonneg zero_le_two (add_nonneg (pos4 h (ex m 0 1)) (pos4 h (ex m 1 0))))
  --> a : 0 ≤ (s4 fun p q r s => (if ix p q < nQ ∧ ix r s < nQ then dT (ix p q) (ix r s) else 0) * inner ℝ (ex m 0 0 p q - ex m 1 1 p q) (ex m 0 0 r s - ex m 1 1 r s)) + 2 * ((s4 fun p q r s => (if ix p q < nQ ∧ ix r s < nQ then dT (ix p q) (ix r s) else 0) * inner ℝ (ex m 0 1 p q) (ex m 0 1 r s)) + s4 fun p q r s => (if ix p q < nQ ∧ ix r s < nQ then dT (ix p q) (ix r s) else 0) * inner ℝ (ex m 1 0 p q) (ex m 1 0 r s))
  have b : s4 (fun p q r s => gT r p q s*GA m p q r s)=s4 fun r p q s => gT r p q s*GA m p q r s := by rw [s23,s12]
  have c : s4 (fun p q r s => gT s p q r*GA m p q r s)=s4 fun s p q r => gT s p q r*GA m p q r s := by rw [s34,s23,s12]
  rw [← con,b,c]; refine a.trans_eq ?_
  simp only [← gT.eq_1,s4,mul_sum,← sum_add_distrib,← sum_sub_distrib]
  refine sum_congr rfl fun q _ => sum_congr rfl fun p _ => sum_congr rfl fun s _ => sum_congr rfl fun r _ => ?_
  --> q : ℕ;  x✝³ : q ∈ range nM;  p : ℕ;  x✝² : p ∈ range nM;  s : ℕ;  x✝¹ : s ∈ range nM;  r : ℕ
  --> x✝ : r ∈ range nM
  --> ⊢ gT q p s r * inner ℝ (ex m 0 0 q p - ex m 1 1 q p) (ex m 0 0 s r - ex m 1 1 s r) + 2 * (gT q p s r * inner ℝ (ex m 0 1 q p) (ex m 0 1 s r) + gT q p s r * inner ℝ (ex m 1 0 q p) (ex m 1 0 s r)) = 3 * (gT q p s r * (δ q s * ga m p r)) - gT q p s r * GA m p s q r - 2 * (gT q p s r * GA m p s r q)
  have e a b := m.Γ_swap_right (md a p) (md b s) (md a q) (md b r)
  --> e : ∀ (a b : Fin 2), m.Γ (md a p) (md b s) (md a q) (md b r) = -m.Γ (md a p) (md b s) (md b r) (md a q)
  simp [ex,inner_sub_left,inner_sub_right,m.G,md_d,ga,GA]
  rw [e 0 0,e 0 1,e 1 0,e 1 1]; ring
lemma holes (h : psd nQ dQ) : 0 ≤ s2 nM (fun p q => 4*gQ p q p q-2*gQ p q q p)
  -2*s2 nM (fun p r => (∑ j ∈ range nM,gQ j p j r)*ga m p r)-2*s2 nM (fun p r => (∑ j ∈ range nM,gQ p j r j)*ga m p r)
  +s2 nM (fun p r => (∑ j ∈ range nM,gQ j p r j)*ga m p r)+s2 nM (fun p r => (∑ j ∈ range nM,gQ p j j r)*ga m p r)+s4 fun p q r s => gQ p q r s*GA m p q r s := by
  have a a b := pos4 h fun p q => m.c (md a p) (m.c (md b q) m.Ψ)
  --> a : ∀ (a b : Fin 2), 0 ≤ s4 fun p q r s => (if ix p q < nQ ∧ ix r s < nQ then dQ (ix p q) (ix r s) else 0) * inner ℝ ((m.c (md a p)) ((m.c (md b q)) m.Ψ)) ((m.c (md a r)) ((m.c (md b s)) m.Ψ))
  have b := con (fun j p k r => gQ p j r k) (ga m); rw [s12,s34] at b
  --> b : (s4 fun p q r s => gQ p q r s * (δ q s * ga m p r)) = s2 nM fun p r => (∑ j ∈ range nM, gQ p j r j) * ga m p r
  have c := con (fun j p k r => gQ j p r k) (ga m); rw [s34] at c
  --> c : (s4 fun p q r s => gQ p q r s * (δ p s * ga m q r)) = s2 nM fun p r => (∑ j ∈ range nM, gQ j p r j) * ga m p r
  have d := con (fun j p k r => gQ p j k r) (ga m); rw [s12] at d
  --> d : (s4 fun p q r s => gQ p q r s * (δ q r * ga m p s)) = s2 nM fun p r => (∑ j ∈ range nM, gQ p j j r) * ga m p r
  have e : s2 nM (fun p q => 4*gQ p q p q-2*gQ p q q p)=s4 fun p q r s => δ q s*(δ p r*(4*gQ p q r s))-δ p s*(δ q r*(2*gQ p q r s)) := by
    refine sum_congr rfl fun p hp => sum_congr rfl fun q hq => ?_
    --> p : ℕ;  hp : p ∈ range nM;  q : ℕ;  hq : q ∈ range nM
    --> ⊢ (fun p q => 4 * gQ p q p q - 2 * gQ p q q p) p q = ∑ r ∈ range nM, ∑ s ∈ range nM, (fun p q r s => …) p q r s
    simp only [sum_sub_distrib,δ,ite_mul,one_mul,zero_mul,sum_ite_eq,hp,hq,if_true]
  rw [← con gQ,← b,← c,← d,e]
  --> ⊢ 0 ≤ (((((s4 fun p q r s => δ q s * (δ p r * (4 * gQ p q r s)) - δ p s * (δ q r * (2 * gQ p q r s))) - 2 * s4 fun q p s r => gQ q p s r * (δ q s * ga m p r)) - 2 * s4 fun p q r s => gQ p q r s * (δ q s * ga m p r)) + s4 fun p q r s => gQ p q r s * (δ p s * ga m q r)) + s4 fun p q r s => gQ p q r s * (δ q r * ga m p s)) + …
  refine (add_nonneg (add_nonneg (a 0 0) (a 0 1)) (add_nonneg (a 1 0) (a 1 1))).trans_eq ?_
  simp only [← gQ.eq_1,s4,mul_sum,← sum_add_distrib,← sum_sub_distrib]
  refine sum_congr rfl fun p _ => sum_congr rfl fun q _ => sum_congr rfl fun r _ => sum_congr rfl fun s _ => ?_
  --> p : ℕ;  x✝³ : p ∈ range nM;  q : ℕ;  x✝² : q ∈ range nM;  r : ℕ;  x✝¹ : r ∈ range nM;  s : ℕ
  --> x✝ : s ∈ range nM  ⊢ (long)
  rw [GA_c,ga_c m p,ga_c m p,ga_c m q,ga_c m q]
  simp [m.Q,md_d,ga,GA]; ring
def trc (n) := ∑ r ∈ range n,ga m r r
def Oq (n p q) := 5*ga m p q-∑ r ∈ range n,GA m p r q r
def outs (n) (u v : Fock) := ∑ s : Fin 2,(inner ℝ u (m.total s v)-∑ r ∈ range n,inner ℝ (m.a (md s r) u) (m.a (md s r) v))
lemma outs_p (n k) (v : ℕ → Fock) : psd k fun i j => outs m n (v i) (v j) := …  -- left out, as it's much like another proof
lemma d01 : δ 0 0=1 ∧ δ 1 1=1 ∧ δ 0 1=0 ∧ δ 1 0=0 := by simp [δ]
lemma Oq_c (n p q) : Oq m n p q=Oq m n q p := by unfold Oq; rw [ga_c]; congr! 2; exact GA_c ..
lemma Oq_p (n k) : psd k (Oq m n) := …  -- left out, as it's much like another proof
lemma diag {n A} (h : psd n A) {i} (hi : i<n) : 0 ≤ A i i := by simpa [hi] using h fun j => if j=i then 1 else 0
lemma X_p : 0 ≤ 6-trc m nM := by
  have := diag (outs_p m nM 1 fun _ => m.Ψ) one_pos
  --> this : 0 ≤ outs m nM m.Ψ m.Ψ
  simp only [outs,m.total_Ψ,real_inner_smul_right,m.normal,← γ.eq_1] at this
  --> this : 0 ≤ ∑ x, (↑(spinCount 6 3 ↑x) * 1 - ∑ x_1 ∈ range nM, m.γ (md x x_1) (md x x_1))
  simp [trc,ga,spinCount,sum_add_distrib] at this ⊢; /-> this : ∑ x ∈ range nM, m.γ (md 0 x) (md 0 x) + ∑ x ∈ range nM, m.γ (md 1 x) (md 1 x) ≤ 3 + 3  ⊢ ∑ x ∈ range nM, m.γ (md 0 x) (md 0 x) + ∑ x ∈ range nM, m.γ (md 1 x) (md 1 x) ≤ 6 -/ linarith
lemma U_p (h : 3 ≤ nM) : psd 3 fun p q => 2*δ p q*(6-trc m nM)-Oq m nM p q := …  -- left out, as it's much like another proof
def Nm (I : Finset ℕ) (k : ℝ) (u : Fock) := ∑ r ∈ I,m.c r (m.a r u)-k • u
lemma Nm_p (I : Finset ℕ) : ∀ (k : ℤ) u,0 ≤ inner ℝ (Nm m I k u) (Nm m I (k+1) u) := …  -- left out, as it's much like another proof
lemma sum_md {E : Type*} [AddCommMonoid E] (n) (f : ℕ → E) : ∑ r ∈ range (2*n),f r=∑ r ∈ range n,(f (md 0 r)+f (md 1 r)) := …  -- left out, as it's much like another proof
lemma N_p (h : 3 ≤ nM) : 0 ≤ 5*(6-trc m nM)-∑ p ∈ range 3,Oq m nM p p := by
  have a := Nm_p m (range (2*nM)) 5 m.Ψ
  --> a : 0 ≤ inner ℝ (Nm m (range (2 * nM)) (↑5) m.Ψ) (Nm m (range (2 * nM)) (↑5 + 1) m.Ψ)
  have e k : Nm m (range (2*nM)) k m.Ψ=∑ r ∈ range nM,Ex m r r-k • m.Ψ := by rw [Nm,sum_md]; /-> ⊢ ∑ r ∈ range nM, ((m.c (md 0 r)) ((m.a (md 0 r)) m.Ψ) + (m.c (md 1 r)) ((m.a (md 1 r)) m.Ψ)) - k • m.Ψ = ∑ r ∈ range nM, Ex m r r - k • m.Ψ -/ rfl
  have f : inner ℝ (∑ r ∈ range nM,Ex m r r) (∑ r ∈ range nM,Ex m r r)=trc m nM+∑ p ∈ range nM,∑ q ∈ range nM,GA m p q p q := by
    rw [sum_inner]; /-> ⊢ ∑ i ∈ range nM, inner ℝ (Ex m i i) (∑ r ∈ range nM, Ex m r r) = … -/ simp +contextual only [inner_sum,Ex_i,sum_add_distrib,δ,ite_mul,one_mul,zero_mul,sum_ite_eq,if_true,trc]
  have g : inner ℝ (∑ r ∈ range nM,Ex m r r) m.Ψ=trc m nM := by simp only [sum_inner,Ex_1,trc]
  simp only [e,inner_sub_left,inner_sub_right,real_inner_smul_left,real_inner_smul_right,f,g,(real_inner_comm _ _).trans g,m.normal] at a
  --> a : 0 ≤ trc m nM + ∑ p ∈ range nM, ∑ q ∈ range nM, GA m p q p q - ↑5 * trc m nM - ((↑5 + 1) * trc m nM - (↑5 + 1) * (↑5 * 1))
  have b : ∑ p ∈ range 3,Oq m nM p p ≤ ∑ p ∈ range nM,Oq m nM p p := sum_le_sum_of_subset_of_nonneg (range_mono h) fun p hp _ => diag (Oq_p m nM nM) (mem_range.1 hp)
  simp only [Oq,sum_sub_distrib,← mul_sum,trc] at a b ⊢; push_cast at a; /-> b : 5 * ∑ i ∈ range 3, ga m i i - ∑ x ∈ range 3, ∑ r ∈ range nM, GA m x r x r ≤ 5 * ∑ i ∈ range nM, ga m i i - ∑ x ∈ range nM, ∑ r ∈ range nM, GA m x r x r;  a : 0 ≤ ∑ r ∈ range nM, ga m r r + … - 5 * ∑ r ∈ range nM, ga m r r - ((5 + 1) * ∑ r ∈ range nM, ga m r r - (5 + 1) * (5 * 1))  ⊢ 0 ≤ 5 * (6 - ∑ r ∈ range nM, ga m r r) - (5 * ∑ r ∈ range 3, ga m r r - ∑ x ∈ range 3, ∑ r ∈ range nM, GA m x r x r) -/ linarith
lemma Oq_s {n} (h : n ≤ nM) (D : ℕ → ℕ → ℝ) : s2 nM (fun p q => D p q*Oq m n p q)=5*s2 nM (fun p q => D p q*ga m p q)-s4 fun p q r s => (if q=s then (if q<n then D p r else 0) else 0)*GA m p q r s := by
  rw [s23]
  --> ⊢ … = … - s4 fun p q r s => (if r = s then if r < n then D p q else 0 else 0) * GA m p r q s
  simp +contextual only [s4,s2,ite_mul,zero_mul,sum_ite_eq,if_true,sum_lt h,Oq,mul_sub,sum_sub_distrib,mul_sum,mul_left_comm (5:ℝ)]
lemma sdp (H : Fo.Facts) (h : 3 ≤ nM) : -g0 ≤ s2 nM (fun p q => (hT p q-(if p<nMa ∧ q<nMa then gAa p q else 0))*ga m p q)+s4 fun p q r s => gY p q r s*GA m p q r s := by
  obtain ⟨⟨hN,hX⟩,hS,hT,hQ,hC,hO,hU,hA,-⟩ := H
  --> hN : 0 ≤ dN;  hX : 0 ≤ dX;  hS : psd (nQ + 1) fun i j => dS i j;  hT : psd nQ fun i j => dT i j
  --> hQ : psd nQ fun i j => dQ i j;  hC : psd nM fun i j => dC i j;  hO : psd 3 fun i j => dO i j
  --> hU : psd 3 fun i j => dU i j
  --> hA : psd nM fun i j => (Numerics.hT i j - if i < nMa ∧ j < nMa then gAa i j else 0) - gA i j
  have a1 := singlet m hS; have a2 := triplet m hT; have a3 := holes m hQ
  --> a1 : 0 ≤ ((dS nQ nQ + s2 nM fun p q => gL p q * ga m p q) + s2 nM fun p r => (∑ j ∈ range nM, gS j p j r) * ga m p r) + s4 fun p q r s => gS r p q s * GA m p q r s
  --> a2 : 0 ≤ ((3 * s2 nM fun p r => (∑ j ∈ range nM, gT j p j r) * ga m p r) - s4 fun p q r s => gT r p q s * GA m p q r s) - 2 * s4 fun p q r s => gT s p q r * GA m p q r s
  --> a3 : 0 ≤ (((((s2 nM fun p q => 4 * gQ p q p q - 2 * gQ p q q p) - 2 * s2 nM fun p r => (∑ j ∈ range nM, gQ j p j r) * ga m p r) - 2 * s2 nM fun p r => (∑ j ∈ range nM, gQ p j r j) * ga m p r) + s2 nM fun p r => (∑ j ∈ range nM, gQ j p r j) * ga m p r) + s2 nM fun p r => (∑ j ∈ range nM, gQ p j j r) * ga m p r) + s4 fun p q r s => gQ p q r s * GA m p q r s
  --> ⊢ -g0 ≤ (s2 nM fun p q => (Numerics.hT p q - …) * ga m p q) + …
  have a4 := psd_trace hC (Oq_p m 3 nM) fun _ _ _ _ => Oq_c ..
  --> a4 : 0 ≤ ∑ i ∈ range nM, ∑ j ∈ range nM, dC i j * Oq m 3 i j
  have a5 := psd_trace hO (Oq_p m nM 3) fun _ _ _ _ => Oq_c ..
  --> a5 : 0 ≤ ∑ i ∈ range 3, ∑ j ∈ range 3, dO i j * Oq m nM i j
  have a6 := psd_trace hU (U_p m h) fun p _ q _ => by rw [Oq_c,δ_comm]
  --> a6 : 0 ≤ ∑ i ∈ range 3, ∑ j ∈ range 3, dU i j * (2 * δ i j * (6 - trc m nM) - Oq m nM i j)
  have z : 0 ≤ gX*(6-trc m nM)+s2 nM fun p q => gZ p q*Oq m nM p q := by
    have a7 := mul_nonneg hN (N_p m h)
    --> a7 : 0 ≤ dN * (5 * (6 - trc m nM) - ∑ p ∈ range 3, Oq m nM p p)
    have a8 := mul_nonneg hX (X_p m)
    --> a8 : 0 ≤ dX * (6 - trc m nM)
    simp only [s2,gZ,gX,ite_and,ite_mul,zero_mul,sum_ite_irrel,sum_const_zero,sum_lt h]
    --> ⊢ 0 ≤ (2 * ∑ i ∈ range 3, dU i i + 5 * dN + dX) * (6 - trc m nM) + ∑ i ∈ range 3, ∑ i_1 ∈ range 3, (dO i i_1 - dU i i_1 - if i = i_1 then dN else 0) * Oq m nM i i_1
    simp only [sum_range_succ,sum_range_zero,δ,Nat.reduceEqDiff,if_true,if_false,zero_ne_one,one_ne_zero] at a5 a6 a7 ⊢
    --> a5 : 0 ≤ 0 + (0 + dO 0 0 * Oq m nM 0 0 + dO 0 1 * Oq m nM 0 1 + dO 0 2 * Oq m nM 0 2) + (0 + dO 1 0 * Oq m nM 1 0 + dO 1 1 * Oq m nM 1 1 + dO 1 2 * Oq m nM 1 2) + (0 + dO 2 0 * Oq m nM 2 0 + dO 2 1 * Oq m nM 2 1 + dO 2 2 * Oq m nM 2 2)
    --> a7 : 0 ≤ dN * (5 * (6 - trc m nM) - (0 + Oq m nM 0 0 + Oq m nM 1 1 + Oq m nM 2 2))  ⊢ (long)
    linarith
  have a9 : 0 ≤ s2 nM fun p q => (Numerics.hT p q-(if p<nMa ∧ q<nMa then gAa p q else 0)-gA p q)*ga m p q := by
    simp only [s2,ga,Fin.sum_univ_two,mul_add,sum_add_distrib]
    --> ⊢ 0 ≤ ∑ x ∈ range nM, ∑ x_1 ∈ range nM, ((Numerics.hT x x_1 - if x < nMa ∧ x_1 < nMa then gAa x x_1 else 0) - gA x x_1) * m.γ (md 0 x) (md 0 x_1) + ∑ x ∈ range nM, ∑ x_1 ∈ range nM, ((Numerics.hT x x_1 - if x < nMa ∧ x_1 < nMa then gAa x x_1 else 0) - gA x x_1) * m.γ (md 1 x) (md 1 x_1)
    exact add_nonneg (Fock.sum_inner_nonneg hA _) (Fock.sum_inner_nonneg hA _)
  have b1 := Oq_s m h dC; have b2 := Oq_s m le_rfl gZ
  --> b1 : (s2 nM fun p q => dC p q * Oq m 3 p q) = (5 * s2 nM fun p q => dC p q * ga m p q) - s4 fun p q r s => (if q = s then if q < 3 then dC p r else 0 else 0) * GA m p q r s
  --> b2 : (s2 nM fun p q => gZ p q * Oq m nM p q) = (5 * s2 nM fun p q => gZ p q * ga m p q) - s4 fun p q r s => (if q = s then if q < nM then gZ p r else 0 else 0) * GA m p q r s
  simp +contextual only [s4,← mem_range,if_true] at b2
  --> b2 : … = … - ∑ x ∈ range nM, ∑ x_1 ∈ range nM, ∑ x_2 ∈ range nM, ∑ x_3 ∈ range nM, (if x_1 = x_3 then gZ x x_2 else 0) * GA m x x_1 x_2 x_3
  have b3 : s2 nM (fun p q => (if p=q then gX else 0)*ga m p q)=gX*trc m nM := by
    simp +contextual only [s2,ite_mul,zero_mul,sum_ite_eq,if_true,trc,mul_sum]
  simp only [s2,s4,g0,gA,gY,add_mul,sub_mul,sum_add_distrib,sum_sub_distrib,mul_assoc,← mul_sum] at a1 a2 a3 a9 z b1 b2 b3 ⊢
  --> a1 : 0 ≤ dS nQ nQ + ∑ x ∈ range nM, ∑ x_1 ∈ range nM, gL x x_1 * ga m x x_1 + ∑ x ∈ range nM, ∑ x_1 ∈ range nM, (∑ j ∈ range nM, gS j x j x_1) * ga m x x_1 + ∑ x ∈ range nM, ∑ x_1 ∈ range nM, ∑ x_2 ∈ range nM, ∑ x_3 ∈ range nM, gS x_2 x x_1 x_3 * GA m x x_1 x_2 x_3
  --> a2 : 0 ≤ 3 * ∑ x ∈ range nM, ∑ x_1 ∈ range nM, (∑ j ∈ range nM, gT j x j x_1) * ga m x x_1 - ∑ x ∈ range nM, ∑ x_1 ∈ range nM, ∑ x_2 ∈ range nM, ∑ x_3 ∈ range nM, gT x_2 x x_1 x_3 * GA m x x_1 x_2 x_3 - 2 * ∑ x ∈ range nM, ∑ x_1 ∈ range nM, ∑ x_2 ∈ range nM, ∑ x_3 ∈ range nM, gT x_3 x x_1 x_2 * GA m x x_1 x_2 x_3
  --> z : 0 ≤ gX * (6 - trc m nM) + ∑ x ∈ range nM, ∑ x_1 ∈ range nM, gZ x x_1 * Oq m nM x x_1
  --> b1 : ∑ x ∈ range nM, ∑ x_1 ∈ range nM, dC x x_1 * Oq m 3 x x_1 = 5 * ∑ x ∈ range nM, ∑ x_1 ∈ range nM, dC x x_1 * ga m x x_1 - ∑ x ∈ range nM, ∑ x_1 ∈ range nM, ∑ x_2 ∈ range nM, ∑ x_3 ∈ range nM, (if x_1 = x_3 then if x_1 < 3 then dC x x_2 else 0 else 0) * GA m x x_1 x_2 x_3
  --> b2 : ∑ x ∈ range nM, ∑ x_1 ∈ range nM, gZ x x_1 * Oq m nM x x_1 = 5 * ∑ x ∈ range nM, ∑ x_1 ∈ range nM, gZ x x_1 * ga m x x_1 - …
  --> b3 : ∑ x ∈ range nM, ∑ x_1 ∈ range nM, (if x = x_1 then gX else 0) * ga m x x_1 = gX * trc m nM
  --> ⊢ (long)
  linarith
end W
end
end

-- Module Pr
def Pr.Facts : Prop :=
  (∀ «a» : ℕ, «a» < (Numerics.«nM») → (∀ «c» : ℕ, «c» < (Numerics.«nM») → (((Numerics.«tI» «a» «c») < (Numerics.«nT»)) ∧ (((Numerics.«t1» (Numerics.«tI» «a» «c»)) = (min «a» «c»)) ∧ ((Numerics.«t2» (Numerics.«tI» «a» «c»)) = (max «a» «c»)))))) ∧
  (∀ «k» : ℕ, «k» < … (the rest restates the numerics in Lean)
section
noncomputable section
namespace W
open QM Numerics Finset
def te (f g : Space → ℝ) (y : Config 2) := f (y 0)*g (y 1)
lemma te_r {f g} (hf : Rapid f) (hg : Rapid g) : Rapid (te f g) := by unfold te; fun_prop
def RR (u v : Config 2 → ℝ) := ∫ y,‖y 0-y 1‖*(u y*v y)
lemma RR_c (u v) : RR u v=RR v u := by simp only [RR,mul_comm (u _)]
def sw (u : Config 2 → ℝ) (y : Config 2) := u (y ∘ Equiv.swap 0 1)
lemma sw_t (f g) : sw (te f g)=te g f := by ext; simp [sw,te,mul_comm]
lemma RR_s (u v) : RR u v=RR (sw u) (sw v) := by
  rw [RR,← integral_relabel (Equiv.swap 0 1)]; /-> ⊢ ∫ (x : Config 2), ‖(x ∘ ⇑(Equiv.swap 0 1)) 0 - (x ∘ ⇑(Equiv.swap 0 1)) 1‖ * (u (x ∘ ⇑(Equiv.swap 0 1)) * v (x ∘ ⇑(Equiv.swap 0 1))) = RR (sw u) (sw v) -/ simp [RR,sw,norm_sub_rev]
def cb (G : ℕ → ℕ → ℝ) (f : ℕ → Space → ℝ) (y : Config 2) := ∑ p ∈ range nM,∑ q ∈ range nM,G p q*te (f p) (f q) y
lemma ilin {n} {w : Config 2 → ℝ} (hw : Weight w) {v} (hv : Rapid v) (c : ℕ → ℝ) {u : ℕ → Config 2 → ℝ} (h : ∀ i ∈ range n,Rapid (u i)) : ∫ y,w y*((∑ i ∈ range n,c i*u i y)*v y)=∑ i ∈ range n,c i*∫ y,w y*(u i y*v y) := by
  simp only [sum_mul,mul_sum,mul_assoc,mul_left_comm (w _) (c _)]
  --> ⊢ ∫ (y : Config 2), ∑ x ∈ range n, c x * (w y * (u x y * v y)) = …
  rw [integral_finsetSum _ fun i hi => by have := h i hi; fun_prop]; /-> ⊢ ∑ i ∈ range n, ∫ (a : Config 2), c i * (w a * (u i a * v a)) = … -/ simp only [integral_const_mul]
lemma cb_i (G) {f} (h : ∀ i ∈ range nM,Rapid (f i)) {w : Config 2 → ℝ} (hw : Weight w) : ∫ y,cb G f y*w y=∑ p ∈ range nM,∑ q ∈ range nM,G p q*∫ y,te (f p) (f q) y*w y := by
  simp only [cb,← sum_product',sum_mul,mul_assoc]
  --> ⊢ ∫ (y : Config 2), ∑ x ∈ range nM ×ˢ range nM, G x.1 x.2 * (te (f x.1) (f x.2) y * w y) = ∑ x ∈ range nM ×ˢ range nM, G x.1 x.2 * ∫ (y : Config 2), te (f x.1) (f x.2) y * w y
  rw [integral_finsetSum _ fun i hi => by have := te_r (h _ (mem_product.1 hi).1) (h _ (mem_product.1 hi).2); fun_prop]; /-> ⊢ ∑ i ∈ range nM ×ˢ range nM, ∫ (a : Config 2), G i.1 i.2 * (te (f i.1) (f i.2) a * w a) = … -/ simp only [integral_const_mul]
def gem (i j) := cb (f0 i j) ph
lemma gem_s (i j) : sw (gem i j)=gem j i := by
  ext y; unfold sw gem cb; rw [sum_comm]; congr! 3
  --> y : Config 2;  a✝¹ : x✝¹ ∈ range nM;  a✝ : x✝ ∈ range nM  ⊢ f0 i j x✝ x✝¹ = f0 j i x✝¹ x✝
  · simp only [f0,pY]; /-> ⊢ (if 3 ≤ x✝ ∧ 3 ≤ x✝¹ ∧ (nMa ≤ x✝ ∨ nMa ≤ x✝¹) then (aY x✝ x✝¹ i j + aY x✝¹ x✝ j i + (aY i j x✝ x✝¹ + aY j i x✝¹ x✝)) / 2 else 0) = if 3 ≤ x✝¹ ∧ 3 ≤ x✝ ∧ (nMa ≤ x✝¹ ∨ nMa ≤ x✝) then (aY x✝¹ x✝ j i + aY x✝ x✝¹ i j + (aY j i x✝¹ x✝ + aY i j x✝ x✝¹)) / 2 else 0 -/ exact if_congr (by omega) (by ring) rfl
  --> y : Config 2;  a✝¹ : x✝¹ ∈ range nM;  a✝ : x✝ ∈ range nM
  --> ⊢ te (ph x✝) (ph x✝¹) (y ∘ ⇑(Equiv.swap 0 1)) = te (ph x✝¹) (ph x✝) y
  · simp [te,mul_comm]
def fam (k) := if k<nP then te (ph (k1 k)) (ph (k2 k)) else gem (k1 (k-nP)) (k2 (k-nP))
variable (H : One.Facts)
include H
lemma posM {i} (h : i ∈ range nM) : 0<bE i := pos H (range_mono H.1.2.2.1 h)
lemma ch_r (i) (h : i ∈ range nM) : Rapid (ch i) := (ch_t (posM H h)).rapid
lemma ph_r (p) : Rapid (ph p) := (lc_t H _).rapid
lemma ph_e (p x) : ph p x=∑ a ∈ range nM,bC p a*ch a x ∨ nM ≤ p := by
  rcases lt_or_ge p nM with h|h
  --> h : p < nM
  · left; rw [← sum_lt H.1.2.2.1,ph,lc]; refine sum_congr rfl fun a _ => ?_
    --> a : ℕ;  x✝ : a ∈ range nB  ⊢ bC p a * ch a x = if a < nM then bC p a * ch a x else 0
    by_cases k : a<nM
    --> k : a < nM
    · simp [k]
    --> k : ¬a < nM
    · simp [k,bC,h,not_lt.1 k]
  --> h : nM ≤ p
  · exact .inr h
lemma ph_x {p} (h : p ∈ range nM) (x) : ph p x=∑ a ∈ range nM,bC p a*ch a x := by
  simpa [not_le.2 (mem_range.1 h)] using ph_e H p x
lemma gem_r (i j) : Rapid (gem i j) := by have := ph_r H; unfold gem cb te; /-> this : ∀ (p : ℕ), Rapid (ph p)  ⊢ Rapid fun y => ∑ p ∈ range nM, ∑ q ∈ range nM, f0 i j p q * (ph p (y 0) * ph q (y 1)) -/ fun_prop
lemma fam_r (k) : Rapid (fam k) := by unfold fam; split; /-> h✝ : k < nP  ⊢ Rapid (te (ph (k1 k)) (ph (k2 k))) -/ exacts [te_r (ph_r H _) (ph_r H _),gem_r H _ _]
lemma gem_e (i j) : gem i j=cb (f2 i j) ch := by
  ext y
  --> y : Config 2  ⊢ gem i j y = cb (f2 i j) ch y
  trans s4 fun p q c d => bC p c*bC q d*f0 i j p q*te (ch c) (ch d) y
  --> ⊢ gem i j y = s4 fun p q c d => bC p c * bC q d * f0 i j p q * te (ch c) (ch d) y
  · unfold gem cb s4; refine sum_congr rfl fun p hp => sum_congr rfl fun q hq => ?_
    --> p : ℕ;  hp : p ∈ range nM;  q : ℕ;  hq : q ∈ range nM
    --> ⊢ f0 i j p q * te (ph p) (ph q) y = ∑ r ∈ range nM, ∑ s ∈ range nM, (fun p q c d => …) p q r s
    rw [te,ph_x H hp,ph_x H hq,sum_mul_sum]; simp only [mul_sum,te]; congr! 2; /-> a✝¹ : x✝¹ ∈ range nM;  a✝ : x✝ ∈ range nM  ⊢ f0 i j p q * (bC p x✝¹ * ch x✝¹ (y 0) * (bC q x✝ * ch x✝ (y 1))) = bC p x✝¹ * bC q x✝ * f0 i j p q * (ch x✝¹ (y 0) * ch x✝ (y 1)) -/ ring
  --> ⊢ (s4 fun p q c d => bC p c * bC q d * f0 i j p q * te (ch c) (ch d) y) = cb (f2 i j) ch y
  · rw [s23,s12,s34,s23]; /-> ⊢ (s4 fun p q r s => bC r p * bC s q * f0 i j r s * te (ch p) (ch q) y) = cb (f2 i j) ch y -/ simp only [s4,cb,f2,f1,mul_sum,sum_mul,mul_assoc]
lemma lin1 {p g v} (hp : p ∈ range nM) (hg : Rapid g) (hv : Rapid v) {z : ℕ → ℝ} (h : ∀ a ∈ range nM,RR (te (ch a) g) v=z a) : RR (te (ph p) g) v=∑ a ∈ range nM,bC p a*z a := by
  have e y : te (ph p) g y=∑ a ∈ range nM,bC p a*te (ch a) g y := by simp only [te,ph_x H hp,sum_mul,mul_assoc]
  simp only [RR,e]; rw [ilin (by fun_prop) hv _ fun a ha => te_r (ch_r H a ha) hg]
  --> ⊢ ∑ i ∈ range nM, bC p i * ∫ (y : Config 2), ‖y 0 - y 1‖ * (te (ch i) g y * v y) = ∑ a ∈ range nM, bC p a * z a
  exact sum_congr rfl fun a ha => congrArg _ (h a ha)
lemma lin2 {p g v} (hp : p ∈ range nM) (hg : Rapid g) (hv : Rapid v) {z : ℕ → ℝ} (h : ∀ a ∈ range nM,RR (te g (ch a)) v=z a) : RR (te g (ph p)) v=∑ a ∈ range nM,bC p a*z a := by
  have e y : te g (ph p) y=∑ a ∈ range nM,bC p a*te g (ch a) y := by simp only [te,ph_x H hp,mul_sum,mul_left_comm (g _)]
  simp only [RR,e]; rw [ilin (by fun_prop) hv _ fun a ha => te_r hg (ch_r H a ha)]
  --> ⊢ ∑ i ∈ range nM, bC p i * ∫ (y : Config 2), ‖y 0 - y 1‖ * (te g (ch i) y * v y) = ∑ a ∈ range nM, bC p a * z a
  exact sum_congr rfl fun a ha => congrArg _ (h a ha)
lemma prim {a b c d} (ha : 0<bE a) (hb : 0<bE b) (hc : 0<bE c) (hd : 0<bE d) : RR (te (ch a) (ch b)) (te (ch c) (ch d))=bS a c*bS b d*dis1 (bc a c+bc b d) (∑ k ∈ range 3,(bP a c k-bP b d k)^2) := by
  have p := bc_pos ha hc; have q := bc_pos hb hd
  --> p : 0 < bc a c;  q : 0 < bc b d
  have t := gs_trial (inv_pos.2 p) (pt (bP a c)); have u := gs_trial (inv_pos.2 q) (pt (bP b d))
  --> t : Trial (gs (bc a c)⁻¹ (pt (bP a c)));  u : Trial (gs (bc b d)⁻¹ (pt (bP b d)))
  have h := gs_dist (inv_pos.2 p) (inv_pos.2 q) (pt (bP a c)) (pt (bP b d))
  --> h : ∫ (x : Space) (y : Space), gs (bc a c)⁻¹ (pt (bP a c)) x * gs (bc b d)⁻¹ (pt (bP b d)) y * ‖x - y‖ = √(Real.pi * (bc a c)⁻¹⁻¹) ^ 3 * √(Real.pi * (bc b d)⁻¹⁻¹) ^ 3 * dis1 ((bc a c)⁻¹⁻¹ + (bc b d)⁻¹⁻¹) (‖pt (bP a c) - pt (bP b d)‖ ^ 2)
  simp only [RR,te,mul_mul_mul_comm (ch a _) (ch b _),ch_mul ha hc,ch_mul hb hd]
  --> ⊢ ∫ (y : Config 2), ‖y 0 - y 1‖ * (bS a c / √(Real.pi * bc a c) ^ 3 * gs (bc a c)⁻¹ (pt (bP a c)) (y 0) * (bS b d / √(Real.pi * bc b d) ^ 3 * gs (bc b d)⁻¹ (pt (bP b d)) (y 1))) = …
  generalize gs (bc a c)⁻¹ _=f at t h ⊢
  --> f : Space → ℝ;  t : Trial f
  --> h : ∫ (x : Space) (y : Space), f x * gs (bc b d)⁻¹ (pt (bP b d)) y * ‖x - y‖ = …
  --> ⊢ ∫ (y : Config 2), ‖y 0 - y 1‖ * (bS a c / √(Real.pi * bc a c) ^ 3 * f (y 0) * …) = …
  generalize gs (bc b d)⁻¹ _=g at u h ⊢
  --> g : Space → ℝ;  u : Trial g;  h : ∫ (x : Space) (y : Space), f x * g y * ‖x - y‖ = …
  --> ⊢ ∫ (y : Config 2), ‖y 0 - y 1‖ * (… * (bS b d / √(Real.pi * bc b d) ^ 3 * g (y 1))) = …
  rw [← integral_prod (fun z : Space×Space => f z.1*g z.2*‖z.1-z.2‖) (by show Integrable _ volume; fun_prop),← Measure.volume_eq_prod,← (volume_preserving_finTwoArrow Space).integral_comp'] at h
  --> h : ∫ (x : Fin 2 → Space), f (MeasurableEquiv.finTwoArrow x).1 * g (MeasurableEquiv.finTwoArrow x).2 * ‖(MeasurableEquiv.finTwoArrow x).1 - (MeasurableEquiv.finTwoArrow x).2‖ = …
  change ∫ y : Config 2,f (y 0)*g (y 1)*‖y 0-y 1‖=_ at h
  --> h : ∫ (y : Config 2), f (y 0) * g (y 1) * ‖y 0 - y 1‖ = …
  trans bS a c/√(Real.pi*bc a c)^3*(bS b d/√(Real.pi*bc b d)^3)*∫ y : Config 2,f (y 0)*g (y 1)*‖y 0-y 1‖
  --> ⊢ … = bS a c / √(Real.pi * bc a c) ^ 3 * (bS b d / √(Real.pi * bc b d) ^ 3) * ∫ (y : Config 2), f (y 0) * g (y 1) * ‖y 0 - y 1‖
  · rw [← integral_const_mul]; congr 1; ext; /-> x✝ : Config 2  ⊢ ‖x✝ 0 - x✝ 1‖ * (bS a c / √(Real.pi * bc a c) ^ 3 * f (x✝ 0) * (bS b d / √(Real.pi * bc b d) ^ 3 * g (x✝ 1))) = … * (f (x✝ 0) * g (x✝ 1) * ‖x✝ 0 - x✝ 1‖) -/ ring
  --> ⊢ bS a c / √(Real.pi * bc a c) ^ 3 * (bS b d / √(Real.pi * bc b d) ^ 3) * ∫ (y : Config 2), f (y 0) * g (y 1) * ‖y 0 - y 1‖ = …
  · rw [h,inv_inv,inv_inv,ptd]; /-> ⊢ … * (√(Real.pi * bc a c) ^ 3 * √(Real.pi * bc b d) ^ 3 * …) = bS a c * bS b d * dis1 (bc a c + bc b d) (∑ k ∈ range 3, (bP a c k - bP b d k) ^ 2) -/ field_simp
variable (P : Pr.Facts)
include P
lemma r3_e {a b c d} (ha : a ∈ range nM) (hb : b ∈ range nM) (hc : c ∈ range nM) (hd : d ∈ range nM) : RR (te (ch a) (ch b)) (te (ch c) (ch d))=r3 (tI a c) (tI b d) := by
  have k {a c} (ha : a ∈ range nM) (hc : c ∈ range nM) : tI a c<nT ∧ 0<bE (t1 (tI a c)) ∧ 0<bE (t2 (tI a c)) ∧ ∀ x,ch (t1 (tI a c)) x*ch (t2 (tI a c)) x=ch a x*ch c x := by
    obtain ⟨x,y,z⟩ := P.1 a (mem_range.1 ha) c (mem_range.1 hc)
    --> x : tI a c < nT;  y : t1 (tI a c) = min a c;  z : t2 (tI a c) = max a c
    rcases le_total a c with h|h <;> simp [x,y,z,h,posM H ha,posM H hc,mul_comm]
  obtain ⟨u0,u1,u2,u3⟩ := k ha hc
  --> u0 : tI a c < nT;  u1 : 0 < bE (t1 (tI a c));  u2 : 0 < bE (t2 (tI a c))
  --> u3 : ∀ (x : Space), ch (t1 (tI a c)) x * ch (t2 (tI a c)) x = ch a x * ch c x
  obtain ⟨v0,v1,v2,v3⟩ := k hb hd
  --> v0 : tI b d < nT;  v1 : 0 < bE (t1 (tI b d));  v2 : 0 < bE (t2 (tI b d))
  --> v3 : ∀ (x : Space), ch (t1 (tI b d)) x * ch (t2 (tI b d)) x = ch b x * ch d x
  generalize tI a c=u at *; generalize tI b d=v at *
  --> u : ℕ;  u0 : u < nT;  u1 : 0 < bE (t1 u);  u2 : 0 < bE (t2 u)
  --> u3 : ∀ (x : Space), ch (t1 u) x * ch (t2 u) x = ch a x * ch c x;  v : ℕ;  v0 : v < nT
  --> v1 : 0 < bE (t1 v);  v2 : 0 < bE (t2 v)
  --> v3 : ∀ (x : Space), ch (t1 v) x * ch (t2 v) x = ch b x * ch d x
  --> ⊢ RR (te (ch a) (ch b)) (te (ch c) (ch d)) = r3 u v
  have e u v (h : v ≤ u) (k : u<nT) : r2 u v=r0 u v := by
    unfold r2 r1; split_ifs
    --> h✝ : 2 * u < nT  ⊢ r0 u v = r0 u v
    · rfl
    --> h✝¹ : ¬2 * u < nT;  h✝ : nT - v ≤ nT - 1 - u  ⊢ r0 (nT - 1 - u) (nT - v) = r0 u v
    · omega
    --> h✝¹ : ¬2 * u < nT;  h✝ : ¬nT - v ≤ nT - 1 - u  ⊢ r0 (nT - 1 - (nT - 1 - u)) (nT - (nT - v)) = r0 u v
    · congr 1 <;> omega
  trans RR (te (ch (t1 u)) (ch (t1 v))) (te (ch (t2 u)) (ch (t2 v)))
  --> ⊢ RR (te (ch a) (ch b)) (te (ch c) (ch d)) = RR (te (ch (t1 u)) (ch (t1 v))) (te (ch (t2 u)) (ch (t2 v)))
  · simp only [RR,te,mul_mul_mul_comm (ch a _) (ch b _),mul_mul_mul_comm (ch (t1 u) _) (ch (t1 v) _),u3,v3]
  --> ⊢ RR (te (ch (t1 u)) (ch (t1 v))) (te (ch (t2 u)) (ch (t2 v))) = r3 u v
  unfold r3; split_ifs with h
  --> h : v ≤ u  ⊢ RR (te (ch (t1 u)) (ch (t1 v))) (te (ch (t2 u)) (ch (t2 v))) = r2 u v
  · rw [e u v h u0]; /-> ⊢ RR (te (ch (t1 u)) (ch (t1 v))) (te (ch (t2 u)) (ch (t2 v))) = r0 u v -/ exact prim H u1 v1 u2 v2
  --> h : ¬v ≤ u  ⊢ RR (te (ch (t1 u)) (ch (t1 v))) (te (ch (t2 u)) (ch (t2 v))) = r2 v u
  · rw [e v u (by omega) v0,RR_s,sw_t,sw_t]; /-> ⊢ RR (te (ch (t1 v)) (ch (t1 u))) (te (ch (t2 v)) (ch (t2 u))) = r0 v u -/ exact prim H v1 u1 v2 u2
local macro "rap" h:term : tactic => `(tactic| repeat' first | with_reducible apply te_r | with_reducible exact ph_r $h _ | with_reducible exact gem_r $h _ _ | exact ch_r $h _ (by assumption))
section
variable {i j p q : ℕ} (hi : i ∈ range nM) (hj : j ∈ range nM) (hp : p ∈ range nM) (hq : q ∈ range nM)
include hi hj hp hq
lemma rH_e : RR (te (ch j) (ch q)) (te (ph i) (ch p))=rH (tI p q) j i := by
  rw [RR_c]; /-> ⊢ RR (te (ph i) (ch p)) (te (ch j) (ch q)) = rH (tI p q) j i -/ exact lin1 H hi (by rap H) (by rap H) fun a ha => r3_e H P ha hp hj hq
lemma rJ_e : RR (te (ph i) (ph p)) (te (ph j) (ph q))=rJ2 i j q p := by
  refine lin2 H hp (by rap H) (by rap H) fun b hb => ?_; rw [RR_c]
  --> b : ℕ;  hb : b ∈ range nM  ⊢ RR (te (ph j) (ph q)) (te (ph i) (ch b)) = rJ1 i j q b
  refine lin2 H hq (by rap H) (by rap H) fun d hd => ?_
  --> d : ℕ;  hd : d ∈ range nM  ⊢ RR (te (ph j) (ch d)) (te (ph i) (ch b)) = rJ0 i j b d
  exact lin1 H hj (by rap H) (by rap H) fun c hc => rH_e H P hi hc hb hd
lemma rK_e : RR (te (ph i) (ph p)) (te (ph q) (ph j))=rK2 i j q p := by
  refine lin2 H hp (by rap H) (by rap H) fun b hb => ?_; rw [RR_c]
  --> b : ℕ;  hb : b ∈ range nM  ⊢ RR (te (ph q) (ph j)) (te (ph i) (ch b)) = rK1 i j q b
  refine lin1 H hq (by rap H) (by rap H) fun c hc => ?_
  --> c : ℕ;  hc : c ∈ range nM  ⊢ RR (te (ch c) (ph j)) (te (ph i) (ch b)) = rK0 i j b c
  exact lin2 H hj (by rap H) (by rap H) fun d hd => rH_e H P hi hc hb hd
end
omit P in
lemma ling (i j) {v} (hv : Rapid v) {z : ℕ → ℕ → ℝ} (h : ∀ a ∈ range nM,∀ b ∈ range nM,RR (te (ch a) (ch b)) v=z a b) : RR (gem i j) v=∑ a ∈ range nM,∑ b ∈ range nM,f2 i j a b*z a b := by
  simp only [RR,mul_left_comm ‖(_ : Space)‖] at h ⊢
  --> h : ∀ a ∈ range nM, ∀ b ∈ range nM, ∫ (y : Config 2), te (ch a) (ch b) y * (‖y 0 - y 1‖ * v y) = z a b
  --> ⊢ ∫ (y : Config 2), gem i j y * (‖y 0 - y 1‖ * v y) = ∑ a ∈ range nM, ∑ b ∈ range nM, f2 i j a b * z a b
  rw [gem_e H,cb_i _ (ch_r H) (by fun_prop)]; /-> ⊢ ∑ p ∈ range nM, ∑ q ∈ range nM, f2 i j p q * ∫ (y : Config 2), te (ch p) (ch q) y * (‖y 0 - y 1‖ * v y) = … -/ simp +contextual only [h]
lemma f4_e (i j a) (ha : a ∈ range nM) (b) (hb : b ∈ range nM) : RR (te (ch a) (ch b)) (gem i j)=f4 i j a b := by
  rw [RR_c]; unfold f4 f3; split_ifs
  --> h✝ : b ≤ a
  --> ⊢ RR (gem i j) (te (ch a) (ch b)) = ∑ c ∈ range nM, ∑ d ∈ range nM, f2 i j c d * r3 (tI c a) (tI d b)
  · exact ling H _ _ (by rap H) fun c hc d hd => r3_e H P hc hd ha hb
  --> h✝¹ : ¬b ≤ a;  h✝ : a ≤ b
  --> ⊢ RR (gem i j) (te (ch a) (ch b)) = ∑ c ∈ range nM, ∑ d ∈ range nM, f2 j i c d * r3 (tI c b) (tI d a)
  · rw [RR_s,sw_t,gem_s]; /-> ⊢ RR (gem j i) (te (ch b) (ch a)) = ∑ c ∈ range nM, ∑ d ∈ range nM, f2 j i c d * r3 (tI c b) (tI d a) -/ exact ling H _ _ (by rap H) fun c hc d hd => r3_e H P hc hd hb ha
  --> h✝¹ : ¬b ≤ a;  h✝ : ¬a ≤ b  ⊢ RR (gem i j) (te (ch a) (ch b)) = 0
  · omega
lemma km {k} (h : k<nP) : k1 k ∈ range nM ∧ k2 k ∈ range nM ∧ (k1 k<3 ∨ k2 k<3 ∨ (k1 k<nMa ∧ k2 k<nMa)) := by
  have a := P.2.1 k h; have := P.2.2.1 _ a.1 _ a.2.1; simp only [mem_range]; /-> a : k1 k < nM ∧ k2 k < nM ∧ ix (k1 k) (k2 k) = k;  this : ix (k1 k) (k2 k) < nP ∧ (k1 k < 3 ∨ k2 k < 3 ∨ k1 k < nMa ∧ k2 k < nMa) ∧ k1 (ix (k1 k) (k2 k)) = k1 k ∧ k2 (ix (k1 k) (k2 k)) = k2 k ∨ nP ≤ ix (k1 k) (k2 k) ∧ 3 ≤ k1 k ∧ 3 ≤ k2 k ∧ (nMa ≤ k1 k ∨ nMa ≤ k2 k)  ⊢ k1 k < nM ∧ k2 k < nM ∧ (k1 k < 3 ∨ k2 k < 3 ∨ k1 k < nMa ∧ k2 k < nMa) -/ omega
lemma pG_e (k l) : RR (fam k) (fam l)=pG k l := by
  have e l k (h : k<nP) : RR (te (ph (k1 k)) (ph (k2 k))) (gem (k1 l) (k2 l))=f6 l k := by
    refine lin1 H (km H P h).1 (by rap H) (by rap H) fun a ha => ?_
    --> a : ℕ;  ha : a ∈ range nM
    --> ⊢ RR (te (ch a) (ph (k2 k))) (gem (k1 l) (k2 l)) = f5 (k1 l) (k2 l) (k2 k) a
    exact lin2 H (km H P h).2.1 (by rap H) (by rap H) (f4_e H P _ _ a ha)
  unfold fam pG; split_ifs with a b b
  --> a : k < nP;  b : l < nP
  --> ⊢ RR (te (ph (k1 k)) (ph (k2 k))) (te (ph (k1 l)) (ph (k2 l))) = rS (k1 k) (k2 k) (k1 l) (k2 l)
  · obtain ⟨p,q,-⟩ := km H P a; obtain ⟨r,s,-⟩ := km H P b
    --> p : k1 k ∈ range nM;  q : k2 k ∈ range nM;  r : k1 l ∈ range nM;  s : k2 l ∈ range nM
    unfold rS; split_ifs
    --> h✝ : k1 k < nMa ∧ k1 l < nMa
    --> ⊢ RR (te (ph (k1 k)) (ph (k2 k))) (te (ph (k1 l)) (ph (k2 l))) = rJ2 (k1 k) (k1 l) (k2 l) (k2 k)
    · exact rJ_e H P p r q s
    --> h✝¹ : ¬(k1 k < nMa ∧ k1 l < nMa);  h✝ : k2 k < nMa ∧ k2 l < nMa
    --> ⊢ RR (te (ph (k1 k)) (ph (k2 k))) (te (ph (k1 l)) (ph (k2 l))) = rJ2 (k2 k) (k2 l) (k1 l) (k1 k)
    · rw [RR_s,sw_t,sw_t]; /-> ⊢ RR (te (ph (k2 k)) (ph (k1 k))) (te (ph (k2 l)) (ph (k1 l))) = rJ2 (k2 k) (k2 l) (k1 l) (k1 k) -/ exact rJ_e H P q s p r
    --> h✝² : ¬(k1 k < nMa ∧ k1 l < nMa);  h✝¹ : ¬(k2 k < nMa ∧ k2 l < nMa);  h✝ : k1 k < nMa
    --> ⊢ RR (te (ph (k1 k)) (ph (k2 k))) (te (ph (k1 l)) (ph (k2 l))) = rK2 (k1 k) (k2 l) (k1 l) (k2 k)
    · exact rK_e H P p s q r
    --> h✝² : ¬(k1 k < nMa ∧ k1 l < nMa);  h✝¹ : ¬(k2 k < nMa ∧ k2 l < nMa);  h✝ : ¬k1 k < nMa
    --> ⊢ RR (te (ph (k1 k)) (ph (k2 k))) (te (ph (k1 l)) (ph (k2 l))) = rK2 (k2 k) (k1 l) (k2 l) (k1 k)
    · rw [RR_s,sw_t,sw_t]; /-> ⊢ RR (te (ph (k2 k)) (ph (k1 k))) (te (ph (k2 l)) (ph (k1 l))) = rK2 (k2 k) (k1 l) (k2 l) (k1 k) -/ exact rK_e H P q r p s
  --> a : k < nP;  b : ¬l < nP
  --> ⊢ RR (te (ph (k1 k)) (ph (k2 k))) (gem (k1 (l - nP)) (k2 (l - nP))) = f6 (l - nP) k
  · exact e _ _ a
  --> a : ¬k < nP;  b : l < nP
  --> ⊢ RR (gem (k1 (k - nP)) (k2 (k - nP))) (te (ph (k1 l)) (ph (k2 l))) = f6 (k - nP) l
  · rw [RR_c]; /-> ⊢ RR (te (ph (k1 l)) (ph (k2 l))) (gem (k1 (k - nP)) (k2 (k - nP))) = f6 (k - nP) l -/ exact e _ _ b
  --> a : ¬k < nP;  b : ¬l < nP
  --> ⊢ RR (gem (k1 (k - nP)) (k2 (k - nP))) (gem (k1 (l - nP)) (k2 (l - nP))) = f7 (k - nP) (l - nP)
  · rw [RR_c]; /-> ⊢ RR (gem (k1 (l - nP)) (k2 (l - nP))) (gem (k1 (k - nP)) (k2 (k - nP))) = f7 (k - nP) (l - nP) -/ exact ling H _ _ (gem_r H _ _) (f4_e H P _ _)
lemma split2 (f : ℕ → ℕ → ℝ) : s2 nM f=∑ k ∈ range nP,f (k1 k) (k2 k)+s2 nM fun p q => if 3 ≤ p ∧ 3 ≤ q ∧ (nMa ≤ p ∨ nMa ≤ q) then f p q else 0 := by
  simp only [s2,← sum_product']
  --> ⊢ ∑ x ∈ range nM ×ˢ range nM, f x.1 x.2 = ∑ k ∈ range nP, f (k1 k) (k2 k) + ∑ x ∈ range nM ×ˢ range nM, if 3 ≤ x.1 ∧ 3 ≤ x.2 ∧ (nMa ≤ x.1 ∨ nMa ≤ x.2) then f x.1 x.2 else 0
  rw [← sum_filter,← sum_filter_not_add_sum_filter _ fun z : ℕ×ℕ => 3 ≤ z.1 ∧ 3 ≤ z.2 ∧ (nMa ≤ z.1 ∨ nMa ≤ z.2)]
  --> ⊢ ∑ x ∈ range nM ×ˢ range nM with ¬(3 ≤ x.1 ∧ 3 ≤ x.2 ∧ (nMa ≤ x.1 ∨ nMa ≤ x.2)), f x.1 x.2 + ∑ x ∈ range nM ×ˢ range nM with …, f x.1 x.2 = ∑ k ∈ range nP, f (k1 k) (k2 k) + ∑ a ∈ range nM ×ˢ range nM with 3 ≤ a.1 ∧ 3 ≤ a.2 ∧ (nMa ≤ a.1 ∨ nMa ≤ a.2), f a.1 a.2
  congr 1; symm
  --> ⊢ ∑ k ∈ range nP, f (k1 k) (k2 k) = …
  refine sum_bij (fun k _ => (k1 k,k2 k)) (fun k h => ?_) (fun k h l g e => ?_) (fun z h => ?_) fun _ _ => rfl
  --> k : ℕ;  h : k ∈ range nP
  --> ⊢ (k1 k, k2 k) ∈ {x ∈ range nM ×ˢ range nM | ¬(3 ≤ x.1 ∧ 3 ≤ x.2 ∧ (nMa ≤ x.1 ∨ nMa ≤ x.2))}
  · have := km H P (mem_range.1 h); simp only [mem_filter,mem_product,mem_range] at this ⊢; /-> this : k1 k < nM ∧ k2 k < nM ∧ (k1 k < 3 ∨ k2 k < 3 ∨ k1 k < nMa ∧ k2 k < nMa)  ⊢ (k1 k < nM ∧ k2 k < nM) ∧ ¬(3 ≤ k1 k ∧ 3 ≤ k2 k ∧ (nMa ≤ k1 k ∨ nMa ≤ k2 k)) -/ omega
  --> k : ℕ;  h : k ∈ range nP;  l : ℕ;  g : l ∈ range nP;  e : (k1 k, k2 k) = (k1 l, k2 l)  ⊢ k = l
  · rw [Prod.mk.injEq] at e; /-> e : k1 k = k1 l ∧ k2 k = k2 l -/ rw [← (P.2.1 k (mem_range.1 h)).2.2,e.1,e.2,(P.2.1 l (mem_range.1 g)).2.2]
  --> z : ℕ × ℕ;  h : z ∈ {x ∈ range nM ×ˢ range nM | ¬(3 ≤ x.1 ∧ 3 ≤ x.2 ∧ (nMa ≤ x.1 ∨ nMa ≤ x.2))}
  --> ⊢ ∃ a, ∃ (_ : a ∈ range nP), (k1 a, k2 a) = z
  · simp only [mem_filter,mem_product,mem_range] at h
    --> h : (z.1 < nM ∧ z.2 < nM) ∧ ¬(3 ≤ z.1 ∧ 3 ≤ z.2 ∧ (nMa ≤ z.1 ∨ nMa ≤ z.2))
    have := P.2.2.1 _ h.1.1 _ h.1.2
    --> this : ix z.1 z.2 < nP ∧ (z.1 < 3 ∨ z.2 < 3 ∨ z.1 < nMa ∧ z.2 < nMa) ∧ k1 (ix z.1 z.2) = z.1 ∧ k2 (ix z.1 z.2) = z.2 ∨ nP ≤ ix z.1 z.2 ∧ 3 ≤ z.1 ∧ 3 ≤ z.2 ∧ (nMa ≤ z.1 ∨ nMa ≤ z.2)
    exact ⟨ix z.1 z.2,mem_range.2 (by omega),Prod.ext (by dsimp; omega) (by dsimp; /-> ⊢ k2 (ix z.1 z.2) = z.2 -/ omega)⟩
lemma vanish {p q r s} (hp : p<nM) (hq : q<nM) (hr : r<nM) (hs : s<nM) (a : 3 ≤ p) (b : 3 ≤ q) (c : 3 ≤ r ∨ 3 ≤ s) : gY p q r s=0 ∧ gY r s p q=0 := by
  have k p q (hp : p<nM) (hq : q<nM) (a : 3 ≤ p) (b : 3 ≤ q) : (ix p q<nQ ↔ False) := by
    have := P.2.2.2.2.1 p hp q hq; simp only [iff_false]; /-> this : p < 3 ∨ q < 3 ∨ nQ ≤ ix p q  ⊢ ¬ix p q < nQ -/ omega
  have a' := not_lt.2 a; have b' := not_lt.2 b
  --> a' : ¬p < 3;  b' : ¬q < 3
  rcases c with c|c <;> simp +contextual [gY,gS,gT,gQ,gZ,k,hp,hq,hr,hs,a,b,c,a',b'] <;> grind
lemma decomp (x : ℕ → ℕ → ℝ) : (s4 fun p q r s => pY p q r s*(x p q*x r s))=quad nP (fun k l => pY (k1 k) (k2 k) (k1 l) (k2 l)) (fun k => x (k1 k) (k2 k))+2*∑ k ∈ range nP,x (k1 k) (k2 k)*if k<9 then s2 nM fun p q => f0 (k1 k) (k2 k) p q*x p q else 0 := by
  have v {p q r s} (hp : p ∈ range nM) (hq : q ∈ range nM) (hr : r ∈ range nM) (hs : s ∈ range nM) (a : 3 ≤ p ∧ 3 ≤ q ∧ (nMa ≤ p ∨ nMa ≤ q)) (c : 3 ≤ r ∨ 3 ≤ s) : pY p q r s=0 ∧ pY r s p q=0 := by
    rw [mem_range] at hp hq hr hs
    --> hp : p < nM;  hq : q < nM;  hr : r < nM;  hs : s < nM
    simp [pY,vanish H P hp hq hr hs a.1 a.2.1 c,vanish H P hq hp hs hr a.2.1 a.1 c.symm,aY]
    --> ⊢ ((if p < nMa ∧ q < nMa ∧ r < nMa ∧ s < nMa then gYa p q r s else 0) + if q < nMa ∧ p < nMa ∧ s < nMa ∧ r < nMa then gYa q p s r else 0) = 0 ∧ ((if r < nMa ∧ s < nMa ∧ p < nMa ∧ q < nMa then gYa r s p q else 0) + if s < nMa ∧ r < nMa ∧ q < nMa ∧ p < nMa then gYa s r q p else 0) = 0
    rcases a.2.2 with h|h <;> simp [not_lt.2 h]
  change (s2 nM fun p q => s2 nM fun r s => _)=_
  --> ⊢ (s2 nM fun p q => s2 nM fun r s => pY p q r s * (x p q * x r s)) = …
  rw [split2 H P]
  --> ⊢ ((∑ k ∈ range nP, s2 nM fun r s => pY (k1 k) (k2 k) r s * (x (k1 k) (k2 k) * x r s)) + s2 nM fun p q => if 3 ≤ p ∧ 3 ≤ q ∧ (nMa ≤ p ∨ nMa ≤ q) then … else 0) = …
  have e : (s2 nM fun p q => if 3 ≤ p ∧ 3 ≤ q ∧ (nMa ≤ p ∨ nMa ≤ q) then s2 nM fun r s => pY p q r s*(x p q*x r s) else 0)=∑ k ∈ range nP,s2 nM fun p q => if 3 ≤ p ∧ 3 ≤ q ∧ (nMa ≤ p ∨ nMa ≤ q) then pY p q (k1 k) (k2 k)*(x p q*x (k1 k) (k2 k)) else 0 := by
    refine Eq.trans (sum_congr rfl fun p hp => Eq.trans (sum_congr rfl fun q hq => ?_) sum_comm) sum_comm
    --> p : ℕ;  hp : p ∈ range nM;  q : ℕ;  hq : q ∈ range nM
    --> ⊢ (fun p q => …) p q = ∑ y ∈ range nP, (fun p q => if 3 ≤ p ∧ 3 ≤ q ∧ (nMa ≤ p ∨ nMa ≤ q) then pY p q (k1 y) (k2 y) * (x p q * x (k1 y) (k2 y)) else 0) p q
    dsimp only; split_ifs with h
    --> h : 3 ≤ p ∧ 3 ≤ q ∧ (nMa ≤ p ∨ nMa ≤ q)
    --> ⊢ (s2 nM …) = ∑ x_1 ∈ range nP, pY p q (k1 x_1) (k2 x_1) * (x p q * x (k1 x_1) (k2 x_1))
    · rw [split2 H P,add_eq_left]; refine sum_eq_zero fun r hr => sum_eq_zero fun s hs => ite_eq_right_iff.2 fun g => ?_
      --> r : ℕ;  hr : r ∈ range nM;  s : ℕ;  hs : s ∈ range nM;  g : 3 ≤ r ∧ 3 ≤ s ∧ (nMa ≤ r ∨ nMa ≤ s)
      --> ⊢ pY p q r s * (x p q * x r s) = 0
      simp [v hp hq hr hs h (.inl g.1)]
    --> h : ¬(3 ≤ p ∧ 3 ≤ q ∧ (nMa ≤ p ∨ nMa ≤ q))  ⊢ 0 = ∑ x ∈ range nP, 0
    · simp
  rw [e,quad,mul_sum,← sum_add_distrib,← sum_add_distrib]
  refine sum_congr rfl fun k hk => ?_
  --> k : ℕ;  hk : k ∈ range nP
  --> ⊢ ((s2 nM …) + s2 nM fun p q => if 3 ≤ p ∧ 3 ≤ q ∧ (nMa ≤ p ∨ nMa ≤ q) then pY p q (k1 k) (k2 k) * (x p q * x (k1 k) (k2 k)) else 0) = ∑ j ∈ range nP, x (k1 k) (k2 k) * pY (k1 k) (k2 k) (k1 j) (k2 j) * x (k1 j) (k2 j) + 2 * (x (k1 k) (k2 k) * …)
  rw [split2 H P,add_assoc]; congr 1
  --> ⊢ ∑ k_1 ∈ range nP, pY (k1 k) (k2 k) (k1 k_1) (k2 k_1) * (x (k1 k) (k2 k) * x (k1 k_1) (k2 k_1)) = …
  · exact sum_congr rfl fun _ _ => by ring
  --> ⊢ ((s2 nM fun p q => if 3 ≤ p ∧ 3 ≤ q ∧ (nMa ≤ p ∨ nMa ≤ q) then pY (k1 k) (k2 k) p q * (x (k1 k) (k2 k) * x p q) else 0) + …) = …
  obtain ⟨a,b,-⟩ := km H P (mem_range.1 hk)
  --> a : k1 k ∈ range nM;  b : k2 k ∈ range nM
  split_ifs with h <;> simp only [s2,← sum_add_distrib,mul_sum,mul_zero]
  --> h : k < 9
  --> ⊢ ∑ x_1 ∈ range nM, ∑ x_2 ∈ range nM, ((if 3 ≤ x_1 ∧ 3 ≤ x_2 ∧ (nMa ≤ x_1 ∨ nMa ≤ x_2) then pY (k1 k) (k2 k) x_1 x_2 * (x (k1 k) (k2 k) * x x_1 x_2) else 0) + if 3 ≤ x_1 ∧ 3 ≤ x_2 ∧ (nMa ≤ x_1 ∨ nMa ≤ x_2) then pY x_1 x_2 (k1 k) (k2 k) * (x x_1 x_2 * x (k1 k) (k2 k)) else 0) = ∑ x_1 ∈ range nM, ∑ i ∈ range nM, 2 * (x (k1 k) (k2 k) * (f0 (k1 k) (k2 k) x_1 i * x x_1 i))
  · refine sum_congr rfl fun p _ => sum_congr rfl fun q _ => ?_
    --> p : ℕ;  x✝¹ : p ∈ range nM;  q : ℕ;  x✝ : q ∈ range nM
    --> ⊢ ((if 3 ≤ p ∧ 3 ≤ q ∧ (nMa ≤ p ∨ nMa ≤ q) then pY (k1 k) (k2 k) p q * (x (k1 k) (k2 k) * x p q) else 0) + if 3 ≤ p ∧ 3 ≤ q ∧ (nMa ≤ p ∨ nMa ≤ q) then pY p q (k1 k) (k2 k) * (x p q * x (k1 k) (k2 k)) else 0) = 2 * (x (k1 k) (k2 k) * (f0 (k1 k) (k2 k) p q * x p q))
    unfold f0; /-> ⊢ … = 2 * (x (k1 k) (k2 k) * ((if 3 ≤ p ∧ 3 ≤ q ∧ (nMa ≤ p ∨ nMa ≤ q) then (pY p q (k1 k) (k2 k) + pY (k1 k) (k2 k) p q) / 2 else 0) * x p q)) -/ split_ifs <;> ring
  --> h : ¬k < 9
  --> ⊢ ∑ x_1 ∈ range nM, ∑ x_2 ∈ range nM, ((if 3 ≤ x_1 ∧ 3 ≤ x_2 ∧ (nMa ≤ x_1 ∨ nMa ≤ x_2) then pY (k1 k) (k2 k) x_1 x_2 * (x (k1 k) (k2 k) * x x_1 x_2) else 0) + if 3 ≤ x_1 ∧ 3 ≤ x_2 ∧ (nMa ≤ x_1 ∨ nMa ≤ x_2) then pY x_1 x_2 (k1 k) (k2 k) * (x x_1 x_2 * x (k1 k) (k2 k)) else 0) = 0
  · refine sum_eq_zero fun p hp => sum_eq_zero fun q hq => ?_
    --> p : ℕ;  hp : p ∈ range nM;  q : ℕ;  hq : q ∈ range nM
    --> ⊢ ((if 3 ≤ p ∧ 3 ≤ q ∧ (nMa ≤ p ∨ nMa ≤ q) then pY (k1 k) (k2 k) p q * (x (k1 k) (k2 k) * x p q) else 0) + if 3 ≤ p ∧ 3 ≤ q ∧ (nMa ≤ p ∨ nMa ≤ q) then pY p q (k1 k) (k2 k) * (x p q * x (k1 k) (k2 k)) else 0) = 0
    have c : 3 ≤ k1 k ∨ 3 ≤ k2 k := by
      by_contra! n; have := P.2.2.2.1 _ n.1 _ n.2; have := P.2.1 k (mem_range.1 hk); /-> n : k1 k < 3 ∧ k2 k < 3;  this✝ : ix (k1 k) (k2 k) = 3 * k1 k + k2 k;  this : k1 k < nM ∧ k2 k < nM ∧ ix (k1 k) (k2 k) = k  ⊢ False -/ omega
    split_ifs with g
    --> g : 3 ≤ p ∧ 3 ≤ q ∧ (nMa ≤ p ∨ nMa ≤ q)
    --> ⊢ pY (k1 k) (k2 k) p q * (x (k1 k) (k2 k) * x p q) + pY p q (k1 k) (k2 k) * (x p q * x (k1 k) (k2 k)) = 0
    · simp [v hp hq a b g c]
    --> g : ¬(3 ≤ p ∧ 3 ≤ q ∧ (nMa ≤ p ∨ nMa ≤ q))  ⊢ 0 + 0 = 0
    · simp
lemma pair {u : Config 2 → ℝ} (hu : Test u) : (s4 fun p q r s => pY p q r s*((∫ y,te (ph p) (ph q) y*u y)*∫ y,te (ph r) (ph s) y*u y)) ≤ ∫ y,1/‖y 0-y 1‖*u y^2 := by
  rw [decomp H P fun p q => ∫ y,te (ph p) (ph q) y*u y]
  --> ⊢ ((quad nP (fun k l => pY (k1 k) (k2 k) (k1 l) (k2 l)) fun k => ∫ (y : Config 2), te (ph (k1 k)) (ph (k2 k)) y * u y) + 2 * ∑ k ∈ range nP, (∫ (y : Config 2), te (ph (k1 k)) (ph (k2 k)) y * u y) * if k < 9 then s2 nM fun p q => f0 (k1 k) (k2 k) p q * ∫ (y : Config 2), te (ph p) (ph q) y * u y else 0) ≤ …
  let x k := ∫ y,te (ph (k1 k)) (ph (k2 k)) y*u y
  have fr := fam_r H
  --> fr : ∀ (k : ℕ), Rapid (fam k)
  have a := bazley (n:=nP+9) (g:=fam) (W:=fun y => 1/‖y 0-y 1‖) (f:=u) (ae_distinct.mono fun y h => by simpa [sub_eq_zero] using h 0 1 (by decide)) (by fun_prop) (fun _ _ => by fun_prop) (fun _ _ _ _ => by simp only [one_div,inv_inv]; fun_prop) (vm nP x pE)
  --> a : (2 * ∑ i ∈ range (nP + 9), vm nP x pE i * ∫ (x : Config 2), fam i x * u x) - quad (nP + 9) (fun i j => ∫ (x : Config 2), (1 / ‖x 0 - x 1‖)⁻¹ * (fam i x * fam j x)) (vm nP x pE) ≤ ∫ (x : Config 2), 1 / ‖x 0 - x 1‖ * u x ^ 2
  refine le_trans ?_ a
  --> ⊢ … ≤ (2 * ∑ i ∈ range (nP + 9), vm nP x pE i * ∫ (x : Config 2), fam i x * u x) - quad (nP + 9) (fun i j => ∫ (x : Config 2), (1 / ‖x 0 - x 1‖)⁻¹ * (fam i x * fam j x)) (vm nP x pE)
  simp only [one_div,inv_inv,← RR.eq_1,pG_e H P]
  --> ⊢ … ≤ … - quad (nP + 9) (fun i j => pG i j) (vm nP x pE)
  rw [quad.eq_1 (nP+9),← bi_eq,bi_vm,vm_dot]
  --> ⊢ … ≤ (2 * ∑ p ∈ range nP, x p * ∑ i ∈ range (nP + 9), pE p i * ∫ (x : Config 2), fam i x * u x) - quad nP (fun p q => bi (nP + 9) pG (pE q) (pE p)) x
  have e l : ∑ k ∈ range (nP+9),pE l k*∫ y,fam k y*u y=∑ k ∈ range nP,pX l k*x k+if l<9 then s2 nM fun p q => f0 (k1 l) (k2 l) p q*∫ y,te (ph p) (ph q) y*u y else 0 := by
    rw [sum_range_add]; congr 1
    --> ⊢ ∑ x ∈ range nP, pE l x * ∫ (y : Config 2), fam x y * u y = ∑ k ∈ range nP, pX l k * x k
    · exact sum_congr rfl fun k hk => by simp [pE,fam,mem_range.1 hk,x]
    --> ⊢ ∑ x ∈ range 9, pE l (nP + x) * ∫ (y : Config 2), fam (nP + x) y * u y = …
    · simp [pE,fam,gem,s2,cb_i _ (fun i _ => ph_r H i) (w:=u) (by fun_prop)]
  have b := quad_nonneg P.2.2.2.2.2.1 x
  --> b : 0 ≤ quad nP (fun k l => 2 * pX k l - ∑ j ∈ range (nP + 9), pE l j * pEG k j - pY (k1 k) (k2 k) (k1 l) (k2 l)) x
  simp only [quad_sub,quad_mul,pEG] at b
  --> b : 0 ≤ 2 * quad nP pX x - quad nP (fun i j => ∑ j_1 ∈ range (nP + 9), pE j j_1 * ∑ i_1 ∈ range (nP + 9), pE i i_1 * pG j_1 i_1) x - quad nP (fun i j => pY (k1 i) (k2 i) (k1 j) (k2 j)) x
  have c : quad nP pX x=∑ l ∈ range nP,x l*∑ k ∈ range nP,pX l k*x k := by simp only [quad,mul_sum,mul_assoc]
  simp only [e,mul_add,sum_add_distrib,bi]; /-> ⊢ … ≤ (2 * ∑ x_1 ∈ range nP, x x_1 * ∑ k ∈ range nP, pX x_1 k * x k + 2 * ∑ x_1 ∈ range nP, x x_1 * if x_1 < 9 then s2 nM fun p q => f0 (k1 x_1) (k2 x_1) p q * ∫ (y : Config 2), te (ph p) (ph q) y * u y else 0) - quad nP (fun p q => ∑ j ∈ range (nP + 9), pE q j * ∑ i ∈ range (nP + 9), pE p i * pG j i) x -/ linarith
lemma lower (F : Fo.Facts) (Fa : Foa.Facts) : -(dLow/100000) ≤ curve 0.83 := by
  have R := regular_molecule 6 3 (dilated 0.83 nuclei)
  --> R : Regular (molecule 6 3 (dilated 0.83 nuclei))
  refine R.le_groundEnergy_iff_states.2 fun ψ ⟨a,b,hP,hn⟩ => ?_
  --> ψ : (Fin 6 → Space) → ℝ;  x✝ : (molecule 6 3 (dilated 0.83 nuclei)).IsState ψ;  a : ContDiff ℝ (↑⊤) ψ
  --> b : HasCompactSupport ψ;  hP : (molecule 6 3 (dilated 0.83 nuclei)).Allowed ψ
  --> hn : ∫ (x : Fin 6 → Space), ψ x ^ 2 = 1
  --> ⊢ -(↑dLow / 100000) ≤ (molecule 6 3 (dilated 0.83 nuclei)).energy ψ
  have T : Test ψ := ⟨a,b⟩
  have pr := ph_r H
  --> pr : ∀ (p : ℕ), Rapid (ph p)
  have ⟨_,_,_,_,_,_,_,_,ov,fin,_⟩ := F
  --> left✝⁷ : 0 ≤ dN ∧ 0 ≤ dX;  left✝⁶ : psd (nQ + 1) fun i j => dS i j;  left✝⁵ : psd nQ fun i j => dT i j
  --> left✝⁴ : psd nQ fun i j => dQ i j;  left✝³ : psd nM fun i j => dC i j
  --> left✝² : psd 3 fun i j => dO i j;  left✝¹ : psd 3 fun i j => dU i j
  --> left✝ : psd nM fun i j => (hT i j - if i < nMa ∧ j < nMa then gAa i j else 0) - gA i j
  --> ov : psd nM fun p q => (if p = q then 1 else 0) - ∑ j ∈ range nB, bC p j * bCS q j
  --> fin : -(↑dLow / 100000) ≤ 6 * (-1 / 2 - dl) - g0 - g0a + ∑ a ∈ range 3, ∑ b ∈ range a, nZ a * nZ b / √(∑ k ∈ range 3, (0.83 * nX a k - 0.83 * nX b k) ^ 2)
  --> right✝ : True
  obtain ⟨m,m1,m2⟩ := exists_spinOrbitals (N:=6) (up:=3) (n:=2*nM) (·%2) (f:=fun p => ph (p/2)) (by omega) hP (by fun_prop) hn (fun _ _ => pr _) (by
    --> ⊢ psd (2 * nM) fun p q => SpinOrbitals.δ p q - SpinOrbitals.δ (p % 2) (q % 2) * ∫ (y : Space), ph (p / 2) y * ph (q / 2) y
    refine psd_congr (psd_of_blocks (n:=2*nM) (m:=2) (size:=fun _ => nM) (fun _ _ => ov) (·%2) (·/2) fun i h => by omega) fun p _ q _ => ?_
    --> p : ℕ;  x✝¹ : p < 2 * nM;  q : ℕ;  x✝ : q < 2 * nM
    --> ⊢ (if p % 2 = q % 2 then (if p / 2 = q / 2 then 1 else 0) - ∑ j ∈ range nB, bC (p / 2) j * bCS (q / 2) j else 0) = …
    simp only [ph,lc_S H,bi,bCS,SpinOrbitals.δ]
    --> ⊢ (if p % 2 = q % 2 then (if p / 2 = q / 2 then 1 else 0) - ∑ j ∈ range nB, bC (p / 2) j * ∑ i ∈ range nB, bC (q / 2) i * bS j i else 0) = (if p = q then 1 else 0) - (if p % 2 = q % 2 then 1 else 0) * ∑ j ∈ range nB, bC (p / 2) j * ∑ i ∈ range nB, bC (q / 2) i * bS j i
    split_ifs <;> first | omega | simp)
  --> m : SpinOrbitals (fun x => x % 2) (spinCount 6 3)
  --> m1 : ∀ p < 2 * nM, ∀ q < 2 * nM, p % 2 = q % 2 → m.γ p q = spinRdm₁ 3 ψ (p % 2) (ph (p / 2)) (ph (q / 2))
  --> m2 : ∀ p < 2 * nM, ∀ q < 2 * nM, ∀ r < 2 * nM, ∀ s < 2 * nM, p % 2 = r % 2 → q % 2 = s % 2 → m.Γ p q r s = spinRdm₂ 3 ψ (p % 2) (q % 2) (ph (p / 2)) (ph (q / 2)) (ph (r / 2)) (ph (s / 2))
  have l s p (h : p ∈ range nM) : md s p<2*nM := by have := mem_range.1 h; unfold md; /-> this : p < nM  ⊢ 2 * p + ↑s < 2 * nM -/ omega
  have d s p : md s p/2=p := by unfold md; /-> ⊢ (2 * p + ↑s) / 2 = p -/ omega
  have A (s : Fin 2) : 3*(-1/2-dl)+s2 nM (fun p q => hT p q*m.γ (md s p) (md s q)) ≤ ∑ i : Fin 6 with spin 3 i=s,((∫ x,gradSqOf i ψ x)/2+∫ x,vn (x i)*ψ x^2) := by
    refine le_trans (le_of_eq ?_) (lift_spin (t:=range nM) (M:=fun p q => -hT p q) (f:=ph) (e:= -1/2-dl) s (by omega) T vn_w (fun _ _ => pr _) fun u hu => ?_)
    --> ⊢ … = (↑(spinCount 6 3 ↑s) * (-1 / 2 - dl) * ∫ (x : Config 6), ψ x ^ 2) - ∑ a ∈ range nM, ∑ b ∈ range nM, -hT a b * spinRdm₁ 3 ψ (↑s) (ph a) (ph b)
    · rw [hn,show spinCount 6 3 s=3 by fin_cases s <;> rfl]
      --> ⊢ … = ↑3 * (-1 / 2 - dl) * 1 - …
      simp only [neg_mul,sum_neg_distrib,sub_neg_eq_add,mul_one,Nat.cast_ofNat]; congr 1
      --> ⊢ (s2 nM …) = ∑ x ∈ range nM, ∑ x_1 ∈ range nM, hT x x_1 * spinRdm₁ 3 ψ (↑s) (ph x) (ph x_1)
      refine sum_congr rfl fun p hp => sum_congr rfl fun q hq => ?_
      --> p : ℕ;  hp : p ∈ range nM;  q : ℕ;  hq : q ∈ range nM
      --> ⊢ (fun p q => hT p q * m.γ (md s p) (md s q)) p q = hT p q * spinRdm₁ 3 ψ (↑s) (ph p) (ph q)
      simp only [m1 _ (l s p hp) _ (l s q hq) (by simp only [md_s]),md_s,d]
    --> u : Space → ℝ;  hu : Test u
    --> ⊢ (-1 / 2 - dl) * ∫ (y : Space), u y ^ 2 ≤ form₁ vn u u + ∑ a ∈ range nM, ∑ b ∈ range nM, -hT a b * ((∫ (y : Space), ph a y * u y) * ∫ (y : Space), ph b y * u y)
    · have := onebody H hu.trial
      --> this : (((-1 / 2 - dl) * ∫ (y : Space), u y ^ 2) + quad nM hT fun p => ∫ (y : Space), ph p y * u y) ≤ form₁ vn u u
      simp only [quad,mul_comm _ (hT _ _),mul_assoc] at this
      --> this : … + ∑ x ∈ range nM, ∑ x_1 ∈ range nM, hT x x_1 * ((∫ (y : Space), ph x y * u y) * ∫ (y : Space), ph x_1 y * u y) ≤ form₁ vn u u
      simp only [neg_mul,sum_neg_distrib]; /-> ⊢ … ≤ form₁ vn u u + -∑ x ∈ range nM, ∑ x_1 ∈ range nM, hT x x_1 * ((∫ (y : Space), ph x y * u y) * ∫ (y : Space), ph x_1 y * u y) -/ linarith
  have B (s t : Fin 2) : (s4 fun p q r u => pY p q r u*m.Γ (md s p) (md t q) (md s r) (md t u)) ≤ ∑ i : Fin 6 with spin 3 i=s,∑ j with spin 3 j=t ∧ j≠i,∫ x,1/‖x i-x j‖*ψ x^2 := by
    refine le_trans (le_of_eq ?_) (lift_pairs (I:=range nM ×ˢ range nM) (M:=fun a b => pY a.1 a.2 b.1 b.2) (f:=fun a => ph a.1) (g:=fun a => ph a.2) (w:=fun y => 1/‖y 0-y 1‖) s t hP T (by fun_prop) (fun _ _ => ⟨pr _,pr _⟩) fun u hu _ => by simp only [sum_product]; /-> u : (Fin 2 → Space) → ℝ;  hu : Test u;  x✝ : ↑s = ↑t → Pauli 2 u  ⊢ ∑ x ∈ range nM, ∑ x_1 ∈ range nM, ∑ x_2 ∈ range nM, ∑ x_3 ∈ range nM, pY x x_1 x_2 x_3 * ((∫ (y : Fin 2 → Space), ph x (y 0) * ph x_1 (y 1) * u y) * ∫ (y : Fin 2 → Space), ph x_2 (y 0) * ph x_3 (y 1) * u y) ≤ ∫ (y : Config 2), 1 / ‖y 0 - y 1‖ * u y ^ 2 -/ exact pair H P hu)
    --> ⊢ … = ∑ a ∈ range nM ×ˢ range nM, ∑ b ∈ range nM ×ˢ range nM, pY a.1 a.2 b.1 b.2 * spinRdm₂ 3 ψ (↑s) (↑t) (ph a.1) (ph a.2) (ph b.1) (ph b.2)
    simp only [sum_product]
    --> ⊢ … = ∑ x ∈ range nM, ∑ x_1 ∈ range nM, ∑ x_2 ∈ range nM, ∑ x_3 ∈ range nM, pY x x_1 x_2 x_3 * spinRdm₂ 3 ψ (↑s) (↑t) (ph x) (ph x_1) (ph x_2) (ph x_3)
    refine sum_congr rfl fun p hp => sum_congr rfl fun q hq => sum_congr rfl fun r hr => sum_congr rfl fun u hu => ?_
    --> p : ℕ;  hp : p ∈ range nM;  q : ℕ;  hq : q ∈ range nM;  r : ℕ;  hr : r ∈ range nM;  u : ℕ
    --> hu : u ∈ range nM
    --> ⊢ (fun p q r u => …) p q r u = pY p q r u * spinRdm₂ 3 ψ (↑s) (↑t) (ph p) (ph q) (ph r) (ph u)
    simp only [m2 _ (l s p hp) _ (l t q hq) _ (l s r hr) _ (l t u hu) (by simp only [md_s]) (by simp only [md_s]),md_s,d]
  have S := sdp m F H.1.2.2.2
  --> S : -g0 ≤ (s2 nM fun p q => (hT p q - if p < nMa ∧ q < nMa then gAa p q else 0) * ga m p q) + s4 fun p q r s => gY p q r s * GA m p q r s
  have e : (s4 fun p q r s => pY p q r s*GA m p q r s)=2*s4 fun p q r s => aY p q r s*GA m p q r s := by
    rw [two_mul]; conv_rhs => rhs; rw [s12,s34]; enter [1,p,q,r,s]; rw [GA_s]
    --> ⊢ … = (s4 …) + s4 fun p q r s => aY q p s r * GA m p q r s
    simp only [s4,pY,add_mul,sum_add_distrib]
  conv_lhs at e => simp only [s4,GA,Fin.sum_univ_two,mul_add,sum_add_distrib]
  have Sa := Wa.sdp m Fa Fa.2.2.2.2.2.2.2.1.1
  --> Sa : -g0a ≤ (Wa.s2 nMa fun p q => gAa p q * Wa.ga m p q) + Wa.s4 fun p q r s => gYa p q r s * Wa.GA m p q r s
  have le := Fa.2.2.2.2.2.2.2.1.2
  --> le : nMa ≤ nM
  replace S : -g0-g0a ≤ s2 nM (fun p q => hT p q*ga m p q)+s4 fun p q r s => aY p q r s*GA m p q r s := by
    simp only [Wa.s2,Wa.s4,show Wa.ga=ga from rfl,show Wa.GA=GA from rfl] at Sa
    --> Sa : -g0a ≤ ∑ x ∈ range nMa, ∑ x_1 ∈ range nMa, gAa x x_1 * ga m x x_1 + ∑ x ∈ range nMa, ∑ x_1 ∈ range nMa, ∑ x_2 ∈ range nMa, ∑ x_3 ∈ range nMa, gYa x x_1 x_2 x_3 * GA m x x_1 x_2 x_3
    simp only [s2,s4,aY,add_mul,sub_mul,sum_add_distrib,sum_sub_distrib,ite_and,ite_mul,zero_mul,sum_ite_irrel,sum_const_zero,sum_lt le] at S ⊢
    --> S : -g0 ≤ ∑ x ∈ range nM, ∑ x_1 ∈ range nM, hT x x_1 * ga m x x_1 - ∑ i ∈ range nMa, ∑ i_1 ∈ range nMa, gAa i i_1 * ga m i i_1 + ∑ x ∈ range nM, ∑ x_1 ∈ range nM, ∑ x_2 ∈ range nM, ∑ x_3 ∈ range nM, gY x x_1 x_2 x_3 * GA m x x_1 x_2 x_3
    --> ⊢ -g0 - g0a ≤ ∑ x ∈ range nM, ∑ x_1 ∈ range nM, hT x x_1 * ga m x x_1 + (∑ x ∈ range nM, ∑ x_1 ∈ range nM, ∑ x_2 ∈ range nM, ∑ x_3 ∈ range nM, gY x x_1 x_2 x_3 * GA m x x_1 x_2 x_3 + ∑ i ∈ range nMa, ∑ i_1 ∈ range nMa, ∑ i_2 ∈ range nMa, ∑ i_3 ∈ range nMa, gYa i i_1 i_2 i_3 * GA m i i_1 i_2 i_3)
    linarith
  have A2 := add_spins (A 0) (A 1)
  --> A2 : (3 * (-1 / 2 - dl) + s2 nM fun p q => hT p q * m.γ (md 0 p) (md 0 q)) + (3 * (-1 / 2 - dl) + s2 nM fun p q => hT p q * m.γ (md 1 p) (md 1 q)) ≤ ∑ i, ((∫ (x : Config 6), gradSqOf i ψ x) / 2 + ∫ (x : Fin 6 → Space), vn (x i) * ψ x ^ 2)
  have B2 := sum_pairs_by_spin 3 fun i j : Fin 6 => ∫ x,1/‖x i-x j‖*ψ x^2
  --> B2 : ∑ i, ∑ j < i, ((∫ (x : Fin 6 → Space), 1 / ‖x i - x j‖ * ψ x ^ 2) + ∫ (x : Fin 6 → Space), 1 / ‖x j - x i‖ * ψ x ^ 2) = ∑ s ∈ range 2, ∑ t ∈ range 2, ∑ i with spin 3 i = s, ∑ j with spin 3 j = t ∧ j ≠ i, ∫ (x : Fin 6 → Space), 1 / ‖x i - x j‖ * ψ x ^ 2
  have sy (i j : Fin 6) : (∫ x,1/‖x i-x j‖*ψ x^2)+(∫ x,1/‖x j-x i‖*ψ x^2)=2*∫ x,1/‖x i-x j‖*ψ x^2 := by simp only [norm_sub_rev,two_mul]
  simp only [sy,← mul_sum,sum_range_succ,sum_range_zero] at B2
  rw [← nuclearRepulsion_nucleiOf (X:=fun a k => 0.83*nX a k),← dil] at fin
  --> fin : -(↑dLow / 100000) ≤ 6 * (-1 / 2 - dl) - g0 - g0a + nuclearRepulsion (dilated 0.83 nuclei)
  have V x : (molecule 6 3 (dilated 0.83 nuclei)).potential x=∑ i,∑ j ∈ Iio i,1/‖x i-x j‖+∑ i,vn (x i)+nuclearRepulsion (dilated 0.83 nuclei) := by
    simp only [molecule,coulomb,dil,sum_nucleiOf,vn,nu,ptv,sum_range_succ,sum_range_zero,zero_add,← sum_add_distrib,← sub_eq_add_neg]
    simp [nZ]
  rw [energy_eq R.weight T.trial]
  --> ⊢ -(↑dLow / 100000) ≤ ∑ i, (∫ (x : Config 6), gradSqOf i ψ x) / (2 * ….mass i) + ∫ (x : Fin 6 → Space), (molecule 6 3 (dilated 0.83 nuclei)).potential x * ψ x ^ 2
  simp only [V,add_mul,sum_mul]
  --> ⊢ -(↑dLow / 100000) ≤ … + ∫ (x : Fin 6 → Space), ∑ x_1, ∑ i < x_1, 1 / ‖x x_1 - x i‖ * ψ x ^ 2 + ∑ i, vn (x i) * ψ x ^ 2 + nuclearRepulsion (dilated 0.83 nuclei) * ψ x ^ 2
  simp (disch := first | fun_prop | (intros; unfold vn; fun_prop) | (intros; fun_prop)) only [integral_add,integral_finsetSum,integral_const_mul,hn,molecule,mul_one]
  --> ⊢ -(↑dLow / 100000) ≤ ∑ x, (∫ (x_1 : Config 6), gradSqOf x ψ x_1) / 2 + (((∑ x, ∑ i < x, ∫ (a : Fin 6 → Space), 1 / ‖a x - a i‖ * ψ a ^ 2) + ∑ i, ∫ (a : Fin 6 → Space), vn (a i) * ψ a ^ 2) + …)
  have b0 := B 0 0; have b1 := B 0 1; have b2 := B 1 0; have b3 := B 1 1
  --> b0 : (s4 fun p q r u => pY p q r u * m.Γ (md 0 p) (md 0 q) (md 0 r) (md 0 u)) ≤ ∑ i with spin 3 i = ↑0, ∑ j with spin 3 j = ↑0 ∧ j ≠ i, ∫ (x : Fin 6 → Space), 1 / ‖x i - x j‖ * ψ x ^ 2
  --> b1 : (s4 fun p q r u => pY p q r u * m.Γ (md 0 p) (md 1 q) (md 0 r) (md 1 u)) ≤ ∑ i with spin 3 i = ↑0, ∑ j with spin 3 j = ↑1 ∧ j ≠ i, ∫ (x : Fin 6 → Space), 1 / ‖x i - x j‖ * ψ x ^ 2
  --> b2 : (s4 fun p q r u => pY p q r u * m.Γ (md 1 p) (md 0 q) (md 1 r) (md 0 u)) ≤ ∑ i with spin 3 i = ↑1, ∑ j with spin 3 j = ↑0 ∧ j ≠ i, ∫ (x : Fin 6 → Space), 1 / ‖x i - x j‖ * ψ x ^ 2
  --> b3 : (s4 fun p q r u => pY p q r u * m.Γ (md 1 p) (md 1 q) (md 1 r) (md 1 u)) ≤ ∑ i with spin 3 i = ↑1, ∑ j with spin 3 j = ↑1 ∧ j ≠ i, ∫ (x : Fin 6 → Space), 1 / ‖x i - x j‖ * ψ x ^ 2
  simp only [s4,Fin.val_zero,Fin.val_one] at b0 b1 b2 b3
  --> b0 : ∑ x ∈ range nM, ∑ x_1 ∈ range nM, ∑ x_2 ∈ range nM, ∑ x_3 ∈ range nM, pY x x_1 x_2 x_3 * m.Γ (md 0 x) (md 0 x_1) (md 0 x_2) (md 0 x_3) ≤ ∑ x with spin 3 x = 0, ∑ x_1 with spin 3 x_1 = 0 ∧ x_1 ≠ x, ∫ (x_2 : Fin 6 → Space), 1 / ‖x_2 x - x_2 x_1‖ * ψ x_2 ^ 2
  --> b1 : ∑ x ∈ range nM, ∑ x_1 ∈ range nM, ∑ x_2 ∈ range nM, ∑ x_3 ∈ range nM, pY x x_1 x_2 x_3 * m.Γ (md 0 x) (md 1 x_1) (md 0 x_2) (md 1 x_3) ≤ ∑ x with spin 3 x = 0, ∑ x_1 with spin 3 x_1 = 1 ∧ x_1 ≠ x, ∫ (x_2 : Fin 6 → Space), 1 / ‖x_2 x - x_2 x_1‖ * ψ x_2 ^ 2
  --> b2 : ∑ x ∈ range nM, ∑ x_1 ∈ range nM, ∑ x_2 ∈ range nM, ∑ x_3 ∈ range nM, pY x x_1 x_2 x_3 * m.Γ (md 1 x) (md 0 x_1) (md 1 x_2) (md 0 x_3) ≤ ∑ x with spin 3 x = 1, ∑ x_1 with spin 3 x_1 = 0 ∧ x_1 ≠ x, ∫ (x_2 : Fin 6 → Space), 1 / ‖x_2 x - x_2 x_1‖ * ψ x_2 ^ 2
  --> b3 : ∑ x ∈ range nM, ∑ x_1 ∈ range nM, ∑ x_2 ∈ range nM, ∑ x_3 ∈ range nM, pY x x_1 x_2 x_3 * m.Γ (md 1 x) (md 1 x_1) (md 1 x_2) (md 1 x_3) ≤ ∑ x with spin 3 x = 1, ∑ x_1 with spin 3 x_1 = 1 ∧ x_1 ≠ x, ∫ (x_2 : Fin 6 → Space), 1 / ‖x_2 x - x_2 x_1‖ * ψ x_2 ^ 2
  simp only [s2,ga,Fin.sum_univ_two,mul_add,sum_add_distrib] at S A2
  --> S : -g0 - g0a ≤ ∑ x ∈ range nM, ∑ x_1 ∈ range nM, hT x x_1 * m.γ (md 0 x) (md 0 x_1) + ∑ x ∈ range nM, ∑ x_1 ∈ range nM, hT x x_1 * m.γ (md 1 x) (md 1 x_1) + …
  --> A2 : 3 * (-1 / 2 - dl) + ∑ x ∈ range nM, ∑ x_1 ∈ range nM, hT x x_1 * m.γ (md 0 x) (md 0 x_1) + (3 * (-1 / 2 - dl) + ∑ x ∈ range nM, ∑ x_1 ∈ range nM, hT x x_1 * m.γ (md 1 x) (md 1 x_1)) ≤ ∑ x, (∫ (x_1 : Config 6), gradSqOf x ψ x_1) / 2 + ∑ x, ∫ (x_1 : Fin 6 → Space), vn (x_1 x) * ψ x_1 ^ 2
  linarith
end W
end
end

-- Module Up
def Up.Facts : Prop :=
  (((Numerics.«uL» (0 : ℕ)) < (0.83 : ℝ)) ∧ ((1.2 : ℝ) < (Numerics.«uL» (Numerics.«uG»)))) ∧
  (∀ «g» : ℕ, «g» < (Numerics.«uG») → (((0 : ℝ) < (Numerics.«uT» «g»)) ∧ (((Numerics.«uQ» «g» ((Numerics.«uL» «g») / (Numerics.«uT» «g»))) < (0 : ℝ)) ∧ ((Numerics.«uQ» «g» … (the rest restates the numerics in Lean)
section
noncomputable section
namespace W
open QM QM.ECG Numerics Finset Real
lemma inv1_all (c r) : inv1 c r=qm_avg_inv c r := by
  rcases lt_or_ge 0 c with h|h
  --> h : 0 < c
  · exact inv1_eq h r
  --> h : c ≤ 0
  · simp [inv1,qm_avg_inv,sqrt_mul pi_pos.le,sqrt_eq_zero_of_nonpos h,Numerics.erf]
def eg (a) := gauss (square 6 (uA a)) (points 6 (uS a))
section
variable (t : ℝ) (a b p : ℕ)
def eB (i j) := uA b (uP p i) (uP p j)
def eu (i) := uS b (uP p i)
def eK := eliminate fun i j => uA a i j+eB b p i j
def em (i k) := ∑ j ∈ range 6,eK a b p 6 i j*∑ l ∈ range 6,(uA a j l*uS a l k+eB b p j l*eu b p l k)
def ey (i k) := ∑ j ∈ range 6,uA a i j*(em a b p j k-uS a j k)
def eS := exp (∑ i ∈ range 6,∑ k ∈ range 3,(uS a i k-eu b p i k)*ey a b p i k)*√(π^6/(eK a b p 0 0 0*eK a b p 1 1 1*eK a b p 2 2 2*eK a b p 3 3 3*eK a b p 4 4 4*eK a b p 5 5 5))^3
def eT := ∑ i ∈ range 6,(3*∑ j ∈ range 6,uA a i j*∑ l ∈ range 6,eK a b p 6 j l*eB b p i l-2*∑ k ∈ range 3,ey a b p i k^2)
def eV := ∑ i ∈ range 6,(∑ j ∈ range i,inv1 (eK a b p 6 i i-eK a b p 6 i j-eK a b p 6 j i+eK a b p 6 j j) (∑ k ∈ range 3,(em a b p i k-em a b p j k)^2)-∑ j ∈ range 3,nZ j*inv1 (eK a b p 6 i i) (∑ k ∈ range 3,(em a b p i k-t*nX j k)^2))+uSame t
end
def sys (t l : ℝ) : Particles 6 := ⟨fun _ => 1,fun x => l*(molecule 6 3 (dilated t nuclei)).potential x,Pauli 3⟩
lemma sys_r (t l) : Regular (sys t l) := Mild.regular (by simp only [sys,molecule]; fun_prop) (fun _ => one_pos) (sector_pauli 3)
lemma elem (t l a b p) (ha : (square 6 (uA a)).PosDef) (hb : (square 6 (uA b)).PosDef) :
    (∫ x,eg a x*eg b (x ∘ (spinPerm 6 3 p).symm))=eS a b p ∧ form (sys t l) (eg a) (fun x => eg b (x ∘ (spinPerm 6 3 p).symm))=eS a b p*(eT a b p+l*eV t a b p) := by
  obtain ⟨hB,e⟩ := permute_tables hb (spinPerm_val (up:=3) p) (uS b)
  --> hB : (square 6 fun i j => uA b (qm_perm 6 3 p i) (qm_perm 6 3 p j)).PosDef
  --> e : ∀ (x : Fin 6 → Space), gauss (square 6 (uA b)) (points 6 (uS b)) (x ∘ ⇑(Equiv.symm (spinPerm 6 3 p))) = gauss (square 6 fun i j => uA b (qm_perm 6 3 p i) (qm_perm 6 3 p j)) (points 6 fun i => uS b (qm_perm 6 3 p i)) x
  change (square 6 (eB b p)).PosDef at hB
  change ∀ x,_=gauss (square 6 (eB b p)) (points 6 (eu b p)) x at e
  --> e : ∀ (x : Config 6), … = gauss (square 6 (eB b p)) (points 6 (eu b p)) x
  obtain ⟨h1,h2,h3,h4⟩ := of_tables ha hB (uS a) (eu b p) _ (eK a b p 6) (em a b p) rfl rfl rfl
  --> h1 : (square 6 (uA a) + square 6 (eB b p))⁻¹ = square 6 (eK a b p 6)
  --> h2 : ECG.centre (square 6 (uA a)) (square 6 (eB b p)) (points 6 (uS a)) (points 6 (eu b p)) = points 6 (em a b p)
  --> h3 : overlap (square 6 (uA a)) (square 6 (eB b p)) (points 6 (uS a)) (points 6 (eu b p)) = rexp (∑ i ∈ range 6, ∑ k ∈ range 3, (uS a i k - eu b p i k) * ∑ j ∈ range 6, uA a i j * (em a b p j k - uS a j k)) * √(π ^ 6 / ∏ k ∈ range 6, eliminate (fun i j => uA a i j + eB b p i j) k k k) ^ 3
  --> h4 : ∀ (i : Fin 6), kineticRatio (square 6 (uA a)) (square 6 (eB b p)) (points 6 (uS a)) (points 6 (eu b p)) i = 3 * ∑ j ∈ range 6, uA a (↑i) j * ∑ l ∈ range 6, eK a b p 6 j l * eB b p (↑i) l - 2 * ∑ k ∈ range 3, (∑ j ∈ range 6, uA a (↑i) j * (em a b p j k - uS a j k)) ^ 2
  replace h3 : overlap (square 6 (uA a)) (square 6 (eB b p)) (points 6 (uS a)) (points 6 (eu b p))=eS a b p := by
    rw [h3]; simp only [prod_range_succ,prod_range_zero,one_mul]; rfl
  have hK := (ha.add hB).inv
  --> hK : (square 6 (uA a) + square 6 (eB b p))⁻¹.PosDef
  rw [h1] at hK
  --> hK : (square 6 (eK a b p 6)).PosDef
  simp only [eg,e]
  --> ⊢ ∫ (x : Config 6), gauss (square 6 (uA a)) (points 6 (uS a)) x * gauss (square 6 (eB b p)) (points 6 (eu b p)) x = eS a b p ∧ (form (sys t l) (gauss (square 6 (uA a)) (points 6 (uS a))) fun x => gauss (square 6 (eB b p)) (points 6 (eu b p)) x) = …
  refine ⟨by rw [integral_gauss_mul ha hB,h3],?_⟩
  --> ⊢ (form (sys t l) (gauss (square 6 (uA a)) (points 6 (uS a))) fun x => gauss (square 6 (eB b p)) (points 6 (eu b p)) x) = eS a b p * (eT a b p + l * eV t a b p)
  rw [form_gauss (sys_r t l).weight ha hB,h1,h2,h3]
  --> ⊢ eS a b p * (∑ i, kineticRatio (square 6 (uA a)) (square 6 (eB b p)) (points 6 (uS a)) (points 6 (eu b p)) i / (sys t l).mass i + avg (square 6 (eK a b p 6)) (points 6 (em a b p)) (sys t l).potential) = …
  simp only [h4,sys,div_one,avg_const_mul,avg_molecule hK,dil,sum_nucleiOf,nuclearRepulsion_nucleiOf]
  refine congrArg _ (congrArg₂ _ ?_ (congrArg _ ?_))
  --> ⊢ ∑ x, (3 * ∑ j ∈ range 6, uA a (↑x) j * ∑ l ∈ range 6, eK a b p 6 j l * eB b p (↑x) l - 2 * ∑ k ∈ range 3, (∑ j ∈ range 6, uA a (↑x) j * (em a b p j k - uS a j k)) ^ 2) = eT a b p
  · rw [eT,sum_range]; /-> ⊢ … = ∑ i, (3 * ∑ j ∈ range 6, uA a (↑i) j * ∑ l ∈ range 6, eK a b p 6 j l * eB b p (↑i) l - 2 * ∑ k ∈ range 3, ey a b p (↑i) k ^ 2) -/ rfl
  rw [eV,sum_range (n:=6)]
  refine congrArg₂ _ (sum_congr rfl fun i _ => ?_) rfl
  --> i : Fin 6;  x✝ : i ∈ univ  ⊢ (long)
  rw [← Nat.Iio_eq_range i,← Fin.map_valEmbedding_Iio,sum_map]
  generalize em a b p=m,eK a b p 6=K
  --> m K : ℕ → ℕ → ℝ  ⊢ (long)
  refine congrArg₂ _ (sum_congr (by congr!) fun j _ => ?_) ?_ <;> simp [square,inv1_all,nsq,points,sum_range_succ]
lemma scale {t l : ℝ} (hl : 0<l) : (sys t l).groundEnergy=l^2*curve (l*t) := by
  refine groundEnergy_similarity (LinearIsometryEquiv.refl ℝ Space) 0 hl rfl (fun x => ?_) fun ψ c hc => pauli_similarity _ _ hl 3 ψ c hc
  --> x : Fin 6 → Space
  --> ⊢ (sys t l).potential x = l ^ 2 * (molecule 6 3 (dilated (l * t) nuclei)).potential fun i => l • (LinearIsometryEquiv.refl ℝ Space) (x i) + 0
  have e (q : ℝ) (u v : Space) : q/‖l • u-l • v‖=l⁻¹*(q/‖u-v‖) := by rw [← smul_sub,norm_smul,norm_of_nonneg hl.le]; /-> ⊢ q / (l * ‖u - v‖) = l⁻¹ * (q / ‖u - v‖) -/ ring
  simp only [sys,molecule,coulomb,dilated,nuclei,List.map_cons,List.map_nil,nuclearRepulsion,List.sum_cons,List.sum_nil,add_zero,mul_smul,e,← mul_add,← mul_sum,← mul_sub,LinearIsometryEquiv.coe_refl,id]
  rw [← mul_assoc]; congr 1; /-> ⊢ l = l ^ 2 * l⁻¹ -/ field_simp
lemma tri (n) (f : ℕ → ℕ → ℝ) (h : ∀ a b,f a b=f b a) : ∑ a ∈ range n,∑ b ∈ range n,f a b=∑ a ∈ range n,∑ b ∈ range (a+1),(if b=a then 1 else 2)*f a b := by
  induction n with
  | zero => simp
  | succ n ih =>
    rw [sum_range_succ _ n,sum_range_succ (fun a => ∑ b ∈ range (a+1),_),← ih]
    have : ∑ b ∈ range n,(if b=n then 1 else 2)*f n b=2*∑ b ∈ range n,f n b := by
      rw [mul_sum]; exact sum_congr rfl fun b hb => by rw [if_neg (mem_range.1 hb).ne]
    simp only [sum_range_succ,sum_add_distrib,this,fun a => h a n,if_true]; ring
def wS (o a b p : ℕ) := (if b=a then 1 else 2)*uC (o+a)*uC (o+b)*qm_perm_sign 6 3 p*eS (o+a) (o+b) p
lemma row (t o a) : uRow t o a=|∑ b ∈ range (a+1),∑ p ∈ range 36,wS o a b p-uD (o+a) 0|+|∑ b ∈ range (a+1),∑ p ∈ range 36,wS o a b p*eT (o+a) (o+b) p-uD (o+a) 1|+|∑ b ∈ range (a+1),∑ p ∈ range 36,wS o a b p*eV t (o+a) (o+b) p-uD (o+a) 2| := by
  simp only [← sum_range_div_mod (a+1) 36]; /-> ⊢ uRow t o a = |∑ p ∈ range ((a + 1) * 36), wS o a (p / 36) (p % 36) - uD (o + a) 0| + |∑ p ∈ range ((a + 1) * 36), wS o a (p / 36) (p % 36) * eT (o + a) (o + p / 36) (p % 36) - uD (o + a) 1| + |∑ p ∈ range ((a + 1) * 36), wS o a (p / 36) (p % 36) * eV t (o + a) (o + p / 36) (p % 36) - uD (o + a) 2| -/ rfl
lemma up1 (H : Up.Facts) {g} (hg : g<uG) {l} (hl : 0<l) (hq : uQ g l<0) : curve (l*uT g)< -(uU/100000) := by
  obtain ⟨-,-,h1,h2,h3,h4,-⟩ := H
  --> h1 : ∀ g < uG, ∀ a < uK g, ∀ i < 6, ∀ j < 6, uA (uO g + a) i j = uA (uO g + a) j i
  --> h2 : ∀ g < uG, ∀ a < uK g, psd 6 fun i j => uA (uO g + a) i j - if i = j then 1e-5 else 0
  --> h3 : ∀ g < uG, uK g ≤ 1000
  --> h4 : ∀ a < 1000, ∀ g < uG, (if a < uK g then uRow (uT g) (uO g) a else 0) ≤ 1e-8
  have pd a (ha : a ∈ range (uK g)) : (square 6 (uA (uO g+a))).PosDef := posDef_square (by norm_num) (h1 g hg a (mem_range.1 ha)) (h2 g hg a (mem_range.1 ha))
  have t0 a ha : Trial (eg (uO g+a)) := trial_gauss (pd a ha) _
  let f a := antisym 3 (eg (uO g+a))
  have t1 a ha : Trial (f a) := trial_antisym 3 (t0 a ha)
  have R := sys_r (uT g) l
  --> R : Regular (sys (uT g) l)
  unfold uQ at hq
  --> hq : ∑ a ∈ range (uK g), (uD (uO g + a) 1 + 1e-8 + l * (uD (uO g + a) 2 + 1e-8) + ↑uU / 100000 * l ^ 2 * (uD (uO g + a) 0 + 1e-8)) < 0
  have hU : (0:ℝ)≤uU/100000 := by positivity
  generalize (uU:ℝ)/100000=U at *
  --> U : ℝ;  hq : ∑ a ∈ range (uK g), (… + U * l ^ 2 * (uD (uO g + a) 0 + 1e-8)) < 0;  hU : 0 ≤ U
  --> ⊢ curve (l * uT g) < -U
  have k : (sys (uT g) l).groundEnergy< -(U*l^2) := by
    refine R.groundEnergy_lt (φ:=fun x => ∑ a ∈ range (uK g),uC (uO g+a)*f a x) ((smoothable_pauli 3).admits (Trial.sum _ fun a ha => by have := t1 a ha; fun_prop) fun i j h s x => by simp only [f,pauli_antisym 3 _ i j h s,mul_neg,sum_neg_distrib]) ?_
    --> ⊢ ((sys (uT g) l).energy fun x => ∑ a ∈ range (uK g), uC (uO g + a) * f a x) < -(U * l ^ 2) * ∫ (x : Config 6), (∑ a ∈ range (uK g), uC (uO g + a) * f a x) ^ 2
    simp only [← form_self,sq (∑ _ ∈ _,_)]
    --> ⊢ (form (sys (uT g) l) (fun x => …) fun x => ∑ a ∈ range (uK g), uC (uO g + a) * f a x) < -(U * l ^ 2) * ∫ (x : Config 6), … * ∑ a ∈ range (uK g), uC (uO g + a) * f a x
    rw [form_sum_sum R.weight _ _ _ _ t1 t1,integral_sum_mul_sum _ _ _ _ fun a ha b hb => by have := t1 a ha; have := t1 b hb; fun_prop,neg_mul,lt_neg_iff_add_neg]
    --> ⊢ ∑ i ∈ range (uK g), ∑ j ∈ range (uK g), uC (uO g + i) * form (sys (uT g) l) (f i) (f j) * uC (uO g + j) + U * l ^ 2 * ∑ i ∈ range (uK g), ∑ j ∈ range (uK g), (uC (uO g + i) * ∫ (x : Config 6), f i x * f j x) * uC (uO g + j) < 0
    simp only [mul_sum,← sum_add_distrib]
    --> ⊢ ∑ x ∈ range (uK g), ∑ x_1 ∈ range (uK g), (uC (uO g + x) * form (sys (uT g) l) (f x) (f x_1) * uC (uO g + x_1) + U * l ^ 2 * ((uC (uO g + x) * ∫ (x_2 : Config 6), f x x_2 * f x_1 x_2) * uC (uO g + x_1))) < 0
    rw [tri _ _ fun a b => by rw [form_comm]; simp only [mul_comm (f a _)]; /-> a b : ℕ  ⊢ uC (uO g + a) * form (sys (uT g) l) (f b) (f a) * uC (uO g + b) + U * l ^ 2 * ((uC (uO g + a) * ∫ (x : Config 6), f b x * f a x) * uC (uO g + b)) = uC (uO g + b) * form (sys (uT g) l) (f b) (f a) * uC (uO g + a) + U * l ^ 2 * ((uC (uO g + b) * ∫ (x : Config 6), f b x * f a x) * uC (uO g + a)) -/ ring]
    --> ⊢ ∑ a ∈ range (uK g), ∑ b ∈ range (a + 1), (if b = a then 1 else 2) * (uC (uO g + a) * form (sys (uT g) l) (f a) (f b) * uC (uO g + b) + U * l ^ 2 * ((uC (uO g + a) * ∫ (x : Config 6), f a x * f b x) * uC (uO g + b))) < 0
    refine lt_of_le_of_lt ?_ (mul_neg_of_pos_of_neg (by norm_num : (0:ℝ)<36) hq)
    --> ⊢ … ≤ 36 * ∑ a ∈ range (uK g), (uD (uO g + a) 1 + 1e-8 + l * (uD (uO g + a) 2 + 1e-8) + U * l ^ 2 * (uD (uO g + a) 0 + 1e-8))
    rw [mul_sum]; refine sum_le_sum fun a ha => ?_
    --> a : ℕ;  ha : a ∈ range (uK g)
    --> ⊢ ∑ b ∈ range (a + 1), (if b = a then 1 else 2) * (uC (uO g + a) * form (sys (uT g) l) (f a) (f b) * uC (uO g + b) + U * l ^ 2 * ((uC (uO g + a) * ∫ (x : Config 6), f a x * f b x) * uC (uO g + b))) ≤ 36 * (uD (uO g + a) 1 + 1e-8 + l * (uD (uO g + a) 2 + 1e-8) + U * l ^ 2 * (uD (uO g + a) 0 + 1e-8))
    have r := h4 a (lt_of_lt_of_le (mem_range.1 ha) (h3 g hg)) g hg
    --> r : (if a < uK g then uRow (uT g) (uO g) a else 0) ≤ 1e-8
    rw [if_pos (mem_range.1 ha),row] at r
    --> r : |∑ b ∈ range (a + 1), ∑ p ∈ range 36, wS (uO g) a b p - uD (uO g + a) 0| + |∑ b ∈ range (a + 1), ∑ p ∈ range 36, wS (uO g) a b p * eT (uO g + a) (uO g + b) p - uD (uO g + a) 1| + |∑ b ∈ range (a + 1), ∑ p ∈ range 36, wS (uO g) a b p * eV (uT g) (uO g + a) (uO g + b) p - uD (uO g + a) 2| ≤ 1e-8
    have key {x y z u v w e : ℝ} (h : |x-u|+|y-v|+|z-w|≤e) : 36*(y+l*z+U*l^2*x)≤36*(v+e+l*(w+e)+U*l^2*(u+e)) := by
      gcongr 36*(?_+l*?_+U*l^2*?_) <;> grind
    refine le_trans (le_of_eq ?_) (key r)
    --> ⊢ … = 36 * (∑ b ∈ range (a + 1), ∑ p ∈ range 36, wS (uO g) a b p * eT (uO g + a) (uO g + b) p + l * ∑ b ∈ range (a + 1), ∑ p ∈ range 36, wS (uO g) a b p * eV (uT g) (uO g + a) (uO g + b) p + U * l ^ 2 * ∑ b ∈ range (a + 1), ∑ p ∈ range 36, wS (uO g) a b p)
    simp only [mul_sum,← sum_add_distrib]
    --> ⊢ … = ∑ x ∈ range (a + 1), ∑ i ∈ range 36, 36 * (wS (uO g) a x i * eT (uO g + a) (uO g + x) i + l * (wS (uO g) a x i * eV (uT g) (uO g + a) (uO g + x) i) + U * l ^ 2 * wS (uO g) a x i)
    refine sum_congr rfl fun b hb => ?_
    --> b : ℕ;  hb : b ∈ range (a + 1)
    --> ⊢ … = ∑ i ∈ range 36, 36 * (wS (uO g) a b i * eT (uO g + a) (uO g + b) i + l * (wS (uO g) a b i * eV (uT g) (uO g + a) (uO g + b) i) + U * l ^ 2 * wS (uO g) a b i)
    replace hb : b ∈ range (uK g) := by simp only [mem_range] at ha hb ⊢; /-> ha : a < uK g;  hb : b < a + 1  ⊢ b < uK g -/ omega
    simp only [f]
    --> ⊢ (if b = a then 1 else 2) * (uC (uO g + a) * form (sys (uT g) l) (antisym 3 (eg (uO g + a))) (antisym 3 (eg (uO g + b))) * uC (uO g + b) + U * l ^ 2 * ((uC (uO g + a) * ∫ (x : Config 6), antisym 3 (eg (uO g + a)) x * antisym 3 (eg (uO g + b)) x) * uC (uO g + b))) = …
    rw [form_antisym R.weight (fun _ _ => rfl) (fun p x => congrArg (l*·) (molecule_potential_comp _ _ _)) (t0 a ha) (t0 b hb),integral_antisym (Decays₂.memLp (by have := t0 a ha; fun_prop)) (Decays₂.memLp (by have := t0 b hb; fun_prop)),show qm_perms 6 3=36 by simp [qm_perms,qm_choices]]
    --> ⊢ (if b = a then 1 else 2) * (uC (uO g + a) * (↑36 * ∑ p ∈ range 36, qm_perm_sign 6 3 p * form (sys (uT g) l) (eg (uO g + a)) fun x => eg (uO g + b) (x ∘ ⇑(Equiv.symm (spinPerm 6 3 p)))) * uC (uO g + b) + U * l ^ 2 * (uC (uO g + a) * (↑36 * ∑ p ∈ range 36, qm_perm_sign 6 3 p * ∫ (x : Config 6), eg (uO g + a) x * eg (uO g + b) (x ∘ ⇑(Equiv.symm (spinPerm 6 3 p)))) * uC (uO g + b))) = …
    simp only [elem (uT g) l _ _ _ (pd a ha) (pd b hb),mul_sum,sum_mul,← sum_add_distrib,wS]
    exact sum_congr rfl fun p _ => by push_cast; /-> p : ℕ;  x✝ : p ∈ range 36  ⊢ (long) -/ ring
  rw [scale hl] at k
  --> k : l ^ 2 * curve (l * uT g) < -(U * l ^ 2)
  exact lt_of_mul_lt_mul_left (by linarith) (sq_nonneg l)
lemma upper (H : Up.Facts) (t) (ht : t ∈ Set.Icc (0.83:ℝ) 1.2) : curve t≤ -(uU/100000) := by
  have ex n : t<uL n → ∃ g<n,uL g≤t ∧ t≤uL (g+1) := by
    induction n with
    --> ⊢ t < uL 0 → ∃ g < 0, uL g ≤ t ∧ t ≤ uL (g + 1)
    | zero => intro h; /-> h : t < uL 0 -/ linarith [H.1.1,ht.1]
    | succ n ih =>
      --> ih : t < uL n → ∃ g < n, uL g ≤ t ∧ t ≤ uL (g + 1)
      --> ⊢ t < uL (n + 1) → ∃ g < n + 1, uL g ≤ t ∧ t ≤ uL (g + 1)
      intro h; rcases lt_or_ge t (uL n) with k|k
      --> h : t < uL (n + 1);  k : t < uL n
      · obtain ⟨g,a,b⟩ := ih k; /-> g : ℕ;  a : g < n;  b : uL g ≤ t ∧ t ≤ uL (g + 1) -/ exact ⟨g,by omega,b⟩
      --> h : t < uL (n + 1);  k : uL n ≤ t
      · exact ⟨n,by omega,k,h.le⟩
  obtain ⟨g,hg,a,b⟩ := ex uG (ht.2.trans_lt H.1.2)
  --> g : ℕ;  hg : g < uG;  a : uL g ≤ t;  b : t ≤ uL (g + 1)
  obtain ⟨p,q,r⟩ := H.2.1 g hg
  --> p : 0 < uT g;  q : uQ g (uL g / uT g) < 0;  r : uQ g (uL (g + 1) / uT g) < 0
  have := up1 H hg (l:=t/uT g) (div_pos (by linarith [ht.1]) p) (by
    --> ⊢ uQ g (t / uT g) < 0
    obtain ⟨x,y,hx,hy,e,rfl⟩ := Icc_subset_segment (𝕜:=ℝ) ⟨a,b⟩
    --> x y : ℝ;  hx : 0 ≤ x;  hy : 0 ≤ y;  e : x + y = 1;  ht : x • uL g + y • uL (g + 1) ∈ Set.Icc 0.83 1.2
    --> ex : ∀ (n : ℕ), x • uL g + y • uL (g + 1) < uL n → ∃ g_1 < n, uL g_1 ≤ x • uL g + y • uL (g + 1) ∧ x • uL g + y • uL (g + 1) ≤ uL (g_1 + 1)
    --> a : uL g ≤ x • uL g + y • uL (g + 1);  b : x • uL g + y • uL (g + 1) ≤ uL (g + 1)
    --> ⊢ uQ g ((x • uL g + y • uL (g + 1)) / uT g) < 0
    refine lt_of_le_of_lt ?_ (convex_Iio (𝕜:=ℝ) (0:ℝ) q r hx hy e)
    --> ⊢ uQ g ((x • uL g + y • uL (g + 1)) / uT g) ≤ x • uQ g (uL g / uT g) + y • uQ g (uL (g + 1) / uT g)
    simp only [smul_eq_mul,uQ]
    have z := H.2.2.2.2.2.2.1 g hg
    --> z : 0 ≤ ∑ a ∈ range (uK g), (uD (uO g + a) 0 + 1e-8)  ⊢ (long)
    simp only [sum_add_distrib,← mul_sum] at z ⊢
    --> z : 0 ≤ ∑ x ∈ range (uK g), uD (uO g + x) 0 + ∑ x ∈ range (uK g), 1e-8  ⊢ (long)
    have w := mul_nonneg (show 0≤(uU:ℝ)/100000*x*y*(uL g/uT g-uL (g+1)/uT g)^2 by positivity) z
    --> w : 0 ≤ ↑uU / 100000 * x * y * (uL g / uT g - uL (g + 1) / uT g) ^ 2 * (∑ x ∈ range (uK g), uD (uO g + x) 0 + ∑ x ∈ range (uK g), 1e-8)
    --> ⊢ (long)
    obtain rfl : y=1-x := by linarith
    linear_combination w)
  --> this : curve (t / uT g * uT g) < -(↑uU / 100000)
  rw [div_mul_cancel₀ _ p.ne'] at this; /-> this : curve t < -(↑uU / 100000) -/ exact this.le
end W
end
end

-- Module Fin0
def Fin0.Facts : Prop :=
  (((Nat.cast (Numerics.«dLow») : ℝ) / (100000 : ℝ)) < (17.9612501 : ℝ)) ∧
  ((17.7786199 : ℝ) < ((Nat.cast (Numerics.«uU») : ℝ) / (100000 : ℝ))) ∧
  True
section

end

-- Module Main
theorem Facts.One (h : _root_.Facts) : One.Facts :=
  ⟨h.1, h.2.1, h.2.2.1, h.2.2.2.1, h.2.2.2.2.1, trivial⟩
theorem Facts.Foa (h : _root_.Facts) : Foa.Facts := …  -- left out, as it's much like another proof
theorem Facts.Fo (h : _root_.Facts) : Fo.Facts := …  -- left out, as it's much like another proof
theorem Facts.Pr (h : _root_.Facts) : Pr.Facts := …  -- left out, as it's much like another proof
theorem Facts.Up (h : _root_.Facts) : Up.Facts := …  -- left out, as it's much like another proof
theorem Facts.Fin0 (h : _root_.Facts) : Fin0.Facts :=
  ⟨h.2.2.2.2.2.2.2.2.2.2.2.2.2.2.2.2.2.2.2.2.2.2.2.2.2.2.2.2.2.2.2.2.2.2.2.2.1, h.2.2.2.2.2.2.2.2.2.2.2.2.2.2.2.2.2.2.2.2.2.2.2.2.2.2.2.2.2.2.2.2.2.2.2.2.2.1, trivial⟩
section
theorem main : Facts → Claim (-17.9612501) ∧ ¬Claim (-17.7786199) := by
  intro h
  --> h : Facts
  have u := W.upper h.Up
  --> u : ∀ t ∈ Set.Icc 0.83 1.2, curve t ≤ -(↑Numerics.uU / 100000)
  have l := W.lower h.One h.Pr h.Fo h.Foa
  --> l : -(↑Numerics.dLow / 100000) ≤ curve 0.83
  obtain ⟨a,b,-⟩ := h.Fin0
  --> a : ↑Numerics.dLow / 100000 < 17.9612501;  b : 17.7786199 < ↑Numerics.uU / 100000
  have B : ∀ y ∈ curve '' Set.Icc 0.83 1.2, y ≤ -((Numerics.uU:ℝ)/100000) := by rintro _ ⟨t,ht,rfl⟩; /-> t : ℝ;  ht : t ∈ Set.Icc 0.83 1.2  ⊢ curve t ≤ -(↑Numerics.uU / 100000) -/ exact u t ht
  have m : curve 0.83 ∈ curve '' Set.Icc 0.83 1.2 := ⟨_,by norm_num,rfl⟩
  have p := le_csSup ⟨_,B⟩ m
  --> p : curve 0.83 ≤ sSup (curve '' Set.Icc 0.83 1.2)
  have q := csSup_le ⟨_,m⟩ B
  --> q : sSup (curve '' Set.Icc 0.83 1.2) ≤ -(↑Numerics.uU / 100000)
  unfold Claim quantity
  --> ⊢ -17.9612501 ≤ sSup (curve '' Set.Icc 0.83 1.2) ∧ ¬-17.7786199 ≤ sSup (curve '' Set.Icc 0.83 1.2)
  exact ⟨by linarith,by intro; /-> a✝ : -17.7786199 ≤ sSup (curve '' Set.Icc 0.83 1.2)  ⊢ False -/ linarith⟩
end
```
